# BeBNH₃ with bosons: bounds proved in Lean

## Problem

I want rigorous lower and upper bounds on the lowest energy, in hartree, that the following system would have if its 19 electrons were spinless bosons of the same mass and charge: the radical BeBNH₃ (SMILES [BH2][Be][NH]). The lowest energy is the infimum of the spectrum, whether or not the particles stay together. The nuclei are fixed. The Hamiltonian is the nonrelativistic Coulomb one for point charges, with no other interaction. Energies include the repulsion of the fixed nuclei. The Lean file below gives their positions in bohr, and the masses in electron masses.

## Result

The exact value is between -157.28250 and -155.43211. The bounds differ by 1.2% of the size of the lower one.

## The claim in Lean 4

```lean
import Mathlib

open MeasureTheory

abbrev Space := EuclideanSpace ℝ (Fin 3)

/-- `N` quantum particles: their masses, their potential energy, and a condition on their wave function. -/
structure Particles (N : ℕ) where
  mass : Fin N → ℝ
  potential : (Fin N → Space) → ℝ
  Allowed : ((Fin N → Space) → ℝ) → Prop

def Particles.IsState {N : ℕ} (S : Particles N) (ψ : (Fin N → Space) → ℝ) : Prop :=
  ContDiff ℝ (⊤ : ℕ∞) ψ ∧ HasCompactSupport ψ ∧ S.Allowed ψ ∧ ∫ x, ψ x ^ 2 = 1

noncomputable def kinetic {N : ℕ} (mass : Fin N → ℝ) (ψ : (Fin N → Space) → ℝ)
    (x : Fin N → Space) : ℝ :=
  ∑ i, ∑ k, fderiv ℝ ψ x (Pi.single i (EuclideanSpace.single k 1)) ^ 2 / (2 * mass i)

noncomputable def Particles.energy {N : ℕ} (S : Particles N) (ψ : (Fin N → Space) → ℝ) : ℝ :=
  ∫ x, (kinetic S.mass ψ x + S.potential x * ψ x ^ 2)

noncomputable def Particles.groundEnergy {N : ℕ} (S : Particles N) : ℝ :=
  sInf (S.energy '' {ψ | S.IsState ψ})

/-- The Pauli principle for electrons, of which the first `up` have spin up and the rest spin down. -/
def Pauli {N : ℕ} (up : ℕ) (ψ : (Fin N → Space) → ℝ) : Prop :=
  ∀ i j : Fin N, i ≠ j → (i.val < up ↔ j.val < up) → ∀ x, ψ (x ∘ Equiv.swap i j) = -ψ x

/-- The Coulomb energy of electrons at `x`, among nuclei given as (charge, position). -/
noncomputable def coulomb {N : ℕ} (nuclei : List (ℝ × Space)) (x : Fin N → Space) : ℝ :=
  ∑ i, ((∑ j ∈ Finset.Iio i, 1 / ‖x i - x j‖) - (nuclei.map fun n => n.1 / ‖x i - n.2‖).sum)

/-- The Coulomb repulsion of the nuclei, with each pair counted once. -/
noncomputable def nuclearRepulsion : List (ℝ × Space) → ℝ
  | [] => 0
  | n :: rest => (rest.map fun m => n.1 * m.1 / ‖n.2 - m.2‖).sum + nuclearRepulsion rest

/-- `N` electrons, `up` of them with spin up, among fixed nuclei. -/
noncomputable def molecule (N up : ℕ) (nuclei : List (ℝ × Space)) : Particles N where
  mass _ := 1
  potential x := coulomb nuclei x + nuclearRepulsion nuclei
  Allowed := Pauli up

/-- The same particles, with a further condition on their wave function. -/
def Particles.restrict {N : ℕ} (S : Particles N) (P : ((Fin N → Space) → ℝ) → Prop) : Particles N :=
  { S with Allowed := fun ψ => S.Allowed ψ ∧ P ψ }

/-- The same particles, with `V` added to their potential energy. -/
def Particles.perturb {N : ℕ} (S : Particles N) (V : (Fin N → Space) → ℝ) : Particles N :=
  { S with potential := fun x => S.potential x + V x }

/-- The energy levels, by the min-max principle. They are counted from 0, with multiplicity. -/
noncomputable def Particles.level {N : ℕ} (S : Particles N) (k : ℕ) : ℝ :=
  sInf {E | ∃ ψ : Fin (k + 1) → (Fin N → Space) → ℝ, ∀ c : Fin (k + 1) → ℝ, ∑ a, c a ^ 2 = 1 →
    S.IsState (∑ a, c a • ψ a) ∧ S.energy (∑ a, c a • ψ a) ≤ E}

noncomputable def mean {N : ℕ} (f ψ : (Fin N → Space) → ℝ) : ℝ :=
  ∫ x, f x * ψ x ^ 2

/-- The value of `A` in the ground state, or its least value if there are several: the lower limit of
`A ψ` as the energy of `ψ` tends to the lowest. -/
noncomputable def Particles.groundValue {N : ℕ} (S : Particles N) (A : ((Fin N → Space) → ℝ) → ℝ) : ℝ :=
  sSup {a | ∃ ε > 0, ∀ ψ, S.IsState ψ → S.energy ψ ≤ S.groundEnergy + ε → a ≤ A ψ}

/-- Moving point charges, among any fixed nuclei. Particles with the same label are identical and have
the same spin projection. They are bosons if that label is in `bosons`, and otherwise fermions. -/
noncomputable def moving (N : ℕ) (mass charge : Fin N → ℝ) (label : Fin N → ℕ) (bosons : List ℕ)
    (fixed : List (ℝ × Space)) : Particles N where
  mass := mass
  potential x := (∑ i, ((∑ j ∈ Finset.Iio i, charge i * charge j / ‖x i - x j‖) +
    (fixed.map fun n => charge i * n.1 / ‖x i - n.2‖).sum)) + nuclearRepulsion fixed
  Allowed ψ := ∀ i j, i ≠ j → label i = label j →
    ∀ x, ψ (x ∘ Equiv.swap i j) = if label i ∈ bosons then ψ x else -ψ x

noncomputable def nuclei : List (ℝ × Space) :=
  [(5, !₂[0, 0, -3.365]), (4, !₂[0, 0, 0.131]), (7, !₂[0, 0, 2.955]),
   (1, !₂[0, -1.903, -4.623]), (1, !₂[0, 1.903, -4.623]), (1, !₂[0, 0, 4.863])]

noncomputable def particles : Particles 19 :=
  moving 19
    (mass := ![1, 1, 1, 1, 1, 1, 1, 1, 1, 1, 1, 1, 1, 1, 1, 1, 1, 1, 1])
    (charge := ![-1, -1, -1, -1, -1, -1, -1, -1, -1, -1, -1, -1, -1, -1, -1, -1, -1, -1, -1])
    (label := ![0, 0, 0, 0, 0, 0, 0, 0, 0, 0, 0, 0, 0, 0, 0, 0, 0, 0, 0])
    (bosons := [0]) (fixed := nuclei)

noncomputable def quantity : ℝ :=
  particles.groundEnergy

def Claim (bound : ℝ) : Prop :=
  bound ≤ quantity
```

## Numerical facts

These assertions were checked in ball arithmetic. The proof assumes them, as the proposition `Facts` about exact real numbers, with their definitions in the namespace `Numerics`. A body of `...` stands for an array in the certificate.

```python
# Left out here: 35 repetitive lines, which define qm_oscillator, qm_gauss_derivative, qm_gauss_coefficient, qm_boys_down, qm_hermite_coulomb, tri.

def pix(i: Nat, j: Nat) -> Nat:
    return tri(i) + j if j <= i else tri(j) + i

@table(8256)
def pa(p: Nat) -> Nat:
    return sum(1 if tri(a + 1) <= p else 0 for a in range(p))

@table(8256)
def pb(p: Nat) -> Nat:
    return p - tri(pa(p))

def hw(p: Nat) -> Real:
    return 0.5 if pa(p) == pb(p) else 1

def NZ(a: Nat) -> Real:
    return 5 if a == 0 else 4 if a == 1 else 7 if a == 2 else 1

@table(6, 3)
def NX(a: Nat, d: Nat) -> Real:
    return 0 if d == 0 else (-1.903 if a == 3 else 1.903 if a == 4 else 0) if d == 1 else -3.365 if a == 0 else 0.131 if a == 1 else 2.955 if a == 2 else 4.863 if a == 5 else -4.623

def TD(a: Nat) -> Real: ...

def TT(a: Nat) -> Real:
    return (TD(a) if 0 < TD(a) else 1) if a < 3 else 0.0625

@table(6)
def ZT(a: Nat) -> Real:
    return NZ(a) * (1 + TT(a))

def vol(a: Real) -> Real:
    x = pi / a
    return x * sqrt(x)

def ferf(a: Real, s: Real) -> Real:
    x = a * s
    return 2 * sqrt(a / pi) * boys(0, x) if x < 0.00000000123 else erf(sqrt(x)) / sqrt(s)

def OQ(k: Nat) -> Real: ...

def om(a: Real, s: Real) -> Real:
    b = 0.5 / a
    c = b * b
    f = ferf(a, s)
    m1 = (s + b) * f + exp(-a * s) * sqrt(a / pi) / a
    m2 = s + 3 * b
    m3 = (s + 5 * b) * m1 - 2 * c * f
    m4 = (s + 7 * b) * m2 - 6 * c
    m5 = (s + 9 * b) * m3 - 12 * c * m1
    m6 = (s + 11 * b) * m4 - 20 * c * m2
    m7 = (s + 13 * b) * m5 - 30 * c * m3
    return m1 + OQ(1) * m2 + OQ(2) * m3 + OQ(3) * m4 + OQ(4) * m5 + OQ(5) * m6 + OQ(6) * m7

def LB(i: Nat, d: Nat) -> Real: ...

def la(i: Nat) -> Real:
    return LB(i, 3) if 0 < LB(i, 3) else 1

def ldd(i: Nat, j: Nat) -> Real:
    return sum((LB(j, d) - LB(i, d)) ** 2 for d in range(3))

def lmu(i: Nat, j: Nat) -> Real:
    return la(i) * la(j) / (la(i) + la(j))

def lpx(i: Nat, j: Nat, d: Nat) -> Real:
    return LB(i, d) + la(j) / (la(i) + la(j)) * (LB(j, d) - LB(i, d))

def ovl(a: Real, b: Real, s: Real) -> Real:
    return exp(-(a * b / (a + b)) * s) * vol(a + b)

def mS(i: Nat, j: Nat) -> Real:
    return ovl(la(i), la(j), ldd(i, j))

def mT(i: Nat, j: Nat) -> Real:
    return mS(i, j) * lmu(i, j) * (3 - 2 * lmu(i, j) * ldd(i, j))

def mC(i: Nat, j: Nat) -> Real:
    return vol(la(i) * la(j) / pi) * ferf(lmu(i, j), ldd(i, j)) / (2 * pi)

def lsn(a: Nat, i: Nat, j: Nat) -> Real:
    return sum((lpx(i, j, d) - NX(a, d)) ** 2 for d in range(3))

def mV(a: Nat, i: Nat, j: Nat) -> Real:
    return mS(i, j) * ferf(la(i) + la(j), lsn(a, i, j))

def rmn(a: Real, s: Real) -> Real:
    return (s + 0.5 / a) * ferf(a, s) + exp(-a * s) * sqrt(a / pi) / a

def mR(a: Nat, i: Nat, j: Nat) -> Real:
    return mS(i, j) * rmn(la(i) + la(j), lsn(a, i, j))

def noL() -> Nat: ...

def nsL() -> Nat: ...

def ndL() -> Nat: ...

def gDL(a: Nat, i: Nat) -> Real: ...

@table(tri(nsL()))
def pSL(p: Nat) -> Real:
    return mS(noL() + pa(p), noL() + pb(p))

@table(tri(nsL()))
def pEL(p: Nat) -> Real:
    return la(noL() + pa(p)) + la(noL() + pb(p))

@table(tri(nsL()), 3)
def pXL(p: Nat, d: Nat) -> Real:
    return lpx(noL() + pa(p), noL() + pb(p), d)

@table(ndL(), nsL())
def gHL(a: Nat, j: Nat) -> Real:
    return sum(gDL(a, i) * mS(noL() + i, noL() + j) for i in range(nsL()))

@table(ndL(), ndL())
def gML(a: Nat, b: Nat) -> Real:
    return sum(gDL(b, j) * gHL(a, j) for j in range(nsL()))

@table(ndL(), ndL())
def gLL(j: Nat, i: Nat) -> Real:
    return (gML(i, j) - sum(gLL(k, j) * gLL(k, i) for k in range(j))) / sqrt(gML(j, j) - sum(gLL(k, j) * gLL(k, j) for k in range(j)))

@table(ndL(), nsL())
def gCL(j: Nat, i: Nat) -> Real:
    return 1 / gLL(j, j) * (gDL(j, i) - sum(gLL(k, j) * gCL(k, i) for k in range(j)))

assert all(0 < gLL(j, j) for j in range(ndL()))

@table(tri(nsL()), tri(nsL()))
def e0L(p: Nat, q: Nat) -> Real:
    return pSL(p) * pSL(q) * om(pEL(p) * pEL(q) / (pEL(p) + pEL(q)), sum((pXL(q, d) - pXL(p, d)) ** 2 for d in range(3))) if q <= p else 0

def e1L(p: Nat, q: Nat) -> Real:
    return e0L(p, q) if q <= p else e0L(q, p)

@table(tri(nsL()), nsL(), ndL())
def e2L(q: Nat, j: Nat, a: Nat) -> Real:
    return sum(gCL(a, i) * e1L(pix(i, j), q) for i in range(nsL()))

@table(tri(nsL()), tri(ndL()))
def e3L(q: Nat, p: Nat) -> Real:
    return sum(gCL(pb(p), j) * e2L(q, j, pa(p)) for j in range(nsL()))

@table(tri(ndL()), nsL(), ndL())
def e4L(p: Nat, j: Nat, a: Nat) -> Real:
    return sum(gCL(a, i) * e3L(pix(i, j), p) for i in range(nsL()))

@table(tri(ndL()), tri(ndL()))
def e5L(p: Nat, q: Nat) -> Real:
    return sum(gCL(pb(q), j) * e4L(p, j, pa(q)) for j in range(nsL()))

def eriL(a: Nat, b: Nat, c: Nat, e: Nat) -> Real:
    return e5L(pix(c, e), pix(a, b))

def ENUC() -> Real:
    return sum(sum(NZ(a) * NZ(b) / sqrt(sum((NX(a, k) - NX(b, k)) ** 2 for k in range(3))) for b in range(a)) for a in range(6))

def KD(t: Nat, c: Nat) -> Real: ...

def RQ(a: Nat) -> Real: ...

def RX(a: Nat, d: Nat) -> Real: ...

def oP() -> Nat: ...

def KK(t: Nat) -> Real:
    return abs(KD(t, 0))

def KG(t: Nat) -> Real:
    return KD(t, 1) if 0 < KD(t, 1) else 1

@table(12)
def PC(i: Nat) -> Real:
    return RQ(i // 4) * KK(i % 4)

def Kf(s: Real) -> Real:
    return sum(KK(t) * exp(-KG(t) * s) for t in range(4))

def opp(r: Real) -> Real:
    return OQ(1) + OQ(2) * r + OQ(3) * r ** 2 + OQ(4) * r ** 3 + OQ(5) * r ** 4 + OQ(6) * r ** 5

def grd(i: Nat) -> Real:
    return 8 * (real(i) / 1000000) + 112 * (real(i) / 1000000) ** 8

def ECON() -> Real:
    return ENUC() - 19 * Kf(0) / 2 - sum(sum(RQ(a) * Kf(sum((RX(a, d) - RX(b, d)) ** 2 for d in range(3))) * RQ(b) for b in range(3)) for a in range(3)) / 2

assert all(la(oP() + (4 * a + t)) == KG(t) and all(LB(oP() + (4 * a + t), d) == RX(a, d) for d in range(3)) for a in range(3) for t in range(4))
assert all(Kf(grd(i) ** 2) <= opp(grd(i)) * (1 - grd(i + 1) * Kf(grd(i) ** 2)) for i in range(1000000))
assert sum(KK(t) / KG(t) for t in range(4)) / 120 * (1 + 120 * opp(120)) <= 120 * opp(120)
assert all(0 <= OQ(k) for k in range(7)) and 0 < OQ(1)

def nM() -> Nat: ...

def RH(t: Nat, a: Nat, i: Nat) -> Real: ...

def LAM(a: Nat, b: Nat) -> Real: ...

def TH3() -> Real: ...

def ph1(i: Nat, j: Nat) -> Real:
    return exp(-lmu(i, j) * ldd(i, j)) * sum(PC(t) * ovl(la(oP() + t), la(i) + la(j), sum((lpx(i, j, d) - LB(oP() + t, d)) ** 2 for d in range(3))) for t in range(12))

@table(78)
def p2c(p: Nat) -> Real:
    return hw(p) * 2 * PC(pa(p)) * PC(pb(p)) * exp(-lmu(oP() + pa(p), oP() + pb(p)) * ldd(oP() + pa(p), oP() + pb(p)))

@table(78)
def p2g(p: Nat) -> Real:
    return la(oP() + pa(p)) + la(oP() + pb(p))

@table(78, 3)
def p2x(p: Nat, d: Nat) -> Real:
    return lpx(oP() + pa(p), oP() + pb(p), d)

def ph2(i: Nat, j: Nat) -> Real:
    @table(3)
    def p2y(d: Nat) -> Real:
        return lpx(i, j, d)
    return exp(-lmu(i, j) * ldd(i, j)) * sum(p2c(t) * ovl(p2g(t), la(i) + la(j), sum((p2y(d) - p2x(t, d)) ** 2 for d in range(3))) for t in range(tri(12)))

def mg(t: Nat, i: Nat, j: Nat) -> Real:
    return mR(t, i, j) if t < 6 else (1 - 1 / TH3()) * mT(i, j) + 0.75 * mS(i, j) + ph1(i, j) - 16 * ph2(i, j) - sum(NZ(a) * (1 + 1 / TT(a)) * mV(a, i, j) for a in range(6)) if t == 7 else mC(i, j) if t == 8 else ph1(i, j) if t == 9 else mS(i, j)

@table(nM(), nM(), 11)
def mh(i: Nat, j: Nat, t: Nat) -> Real:
    return mg(t, noL() + i, noL() + j) if j <= i else 0

def mm(t: Nat, i: Nat, j: Nat) -> Real:
    return mh(i, j, t) if j <= i else mh(j, i, t)

def mEm(a: Nat, i: Nat) -> Real:
    return gCL(a, i) if i < nsL() else 0

@table(ndL(), nM())
def msE(b: Nat, j: Nat) -> Real:
    return sum(gCL(b, i) * mm(6, i, j) for i in range(nsL()))

@table(ndL(), ndL())
def muD(a: Nat, b: Nat) -> Real:
    return (1 if a == b else 0) - sum(RH(7, a, j) * msE(b, j) for j in range(nM()))

@table(ndL(), nM())
def mUc(a: Nat, i: Nat) -> Real:
    return RH(7, a, i) + sum(muD(a, b) * mEm(b, i) for b in range(ndL()))

@table(ndL(), nM())
def mRo(a: Nat, i: Nat) -> Real:
    return sum(NZ(t) * RH(t, a, i) for t in range(6)) - 0.75 * mUc(a, i) - RH(6, a, i) + sum(LAM(a, b) * mEm(b, i) for b in range(ndL()))

@table(11, ndL(), nM())
def mvec(t: Nat, a: Nat, i: Nat) -> Real:
    return RH(t, a, i) if t < 7 else mRo(a, i) if t == 8 else mUc(a, i)

@table(nM(), 11, ndL())
def mAp(j: Nat, t: Nat, a: Nat) -> Real:
    return sum(mvec(t, a, i) * mm(t, i, j) for i in range(nM()))

def mfm(t: Nat, u: Nat, a: Nat, b: Nat) -> Real:
    return sum(mvec(u, b, j) * mAp(j, t, a) for j in range(nM()))

@table(ndL(), ndL())
def HH1(a: Nat, b: Nat) -> Real:
    return mfm(7, 7, a, b) + sum(NZ(t) / TT(t) * (2 * mfm(10, t, a, b) - mfm(t, t, a, b)) for t in range(6)) + 16 * (2 * mfm(9, 6, a, b) - mfm(6, 6, a, b)) + 1 / TH3() * (2 * mfm(10, 8, a, b) - mfm(8, 8, a, b))

assert nsL() <= nM() and 0 < TH3()

def nQ() -> Nat: ...

def nN() -> Nat: ...

def cTH() -> Real: ...

def cEP() -> Real: ...

def CQ(q: Nat, d: Nat) -> Real: ...

def cLO(n: Nat, d: Nat) -> Real: ...

def cHI(n: Nat, d: Nat) -> Real: ...

def cCH(n: Nat) -> Nat: ...

def cAX(n: Nat) -> Nat: ...

def cST(n: Nat) -> Nat: ...

def cLI(i: Nat) -> Nat: ...

def cA(q: Nat) -> Real:
    return abs(CQ(q, 3))

def cWU(q: Nat) -> Real:
    return abs(CQ(q, 4))

def cWL(q: Nat) -> Real:
    return abs(CQ(q, 5))

def cM(q: Nat, d: Nat) -> Real:
    return -CQ(q, d) if d < 2 else CQ(q, d)

def cH(n: Nat, d: Nat) -> Real:
    return (cHI(n, d) - cLO(n, d)) / 8

def cX(n: Nat, d: Nat, i: Nat) -> Real:
    return cLO(n, d) + cH(n, d) * i

def gUp(a: Real, c: Real, h: Real, x: Real) -> Real:
    return exp(a * h ** 2 / 4 - a * (x - c) ** 2)

def gLo(a: Real, c: Real, h: Real, x: Real) -> Real:
    return exp(-a * (x - c) ** 2) * max(1 - (a * h * (abs(x - c) + h / 2)) ** 2, 0)

def gMx(a: Real, c: Real, l: Real, u: Real) -> Real:
    return exp(-a * max(max(l - c, c - u), 0) ** 2)

def cUp(n: Nat, q: Nat, d: Nat, i: Nat) -> Real:
    return gUp(cA(q), CQ(q, d), cH(n, d), cX(n, d, i)) + gUp(cA(q), cM(q, d), cH(n, d), cX(n, d, i))

def cDn(n: Nat, q: Nat, d: Nat, i: Nat) -> Real:
    return gLo(cA(q), CQ(q, d), cH(n, d), cX(n, d, i)) + gLo(cA(q), cM(q, d), cH(n, d), cX(n, d, i))

def cMx(n: Nat, q: Nat) -> Real:
    return prod(gMx(cA(q), CQ(q, d), cLO(n, d), cHI(n, d)) + gMx(cA(q), cM(q, d), cLO(n, d), cHI(n, d)) for d in range(3))

def cLen(n: Nat) -> Nat:
    return cST(n + 1) - cST(n)

def cIx(n: Nat, k: Nat) -> Nat:
    return cLI(cST(n) + k) if k < cLen(n) else nQ()

def cRd(n: Nat, a: Nat, d: Nat, i: Nat) -> Real:
    return (cX(n, d, i) - NX(a, d)) ** 2 - cH(n, d) ** 2 / 4

def cLeaf(n: Nat) -> Nat:
    @table(cLen(n), 3, 9)
    def tu(k: Nat, d: Nat, i: Nat) -> Real:
        return cUp(n, cIx(n, k), d, i)
    @table(cLen(n), 3, 9)
    def tl(k: Nat, d: Nat, i: Nat) -> Real:
        return cDn(n, cIx(n, k), d, i)
    @table(9, 9, cLen(n))
    def uu(i: Nat, j: Nat, k: Nat) -> Real:
        return cWU(cIx(n, k)) * tu(k, 0, i) * tu(k, 1, j)
    @table(9, 9, cLen(n))
    def ll(i: Nat, j: Nat, k: Nat) -> Real:
        return cWL(cIx(n, k)) * tl(k, 0, i) * tl(k, 1, j)
    @table(6, 3, 9)
    def rd(a: Nat, d: Nat, i: Nat) -> Real:
        return cRd(n, a, d, i)
    rest = sum(cWU(q) * cMx(n, q) for q in range(nQ())) - sum(cWU(cIx(n, k)) * cMx(n, cIx(n, k)) for k in range(cLen(n)))
    return 1 if all(sum(uu(i, j, k) * tu(k, 2, l) for k in range(cLen(n))) + rest <= cTH() and all(0 < rd(a, 0, i) + rd(a, 1, j) + rd(a, 2, l) + 0.000000059604644775390625 for a in range(6)) and sum(ZT(a) / sqrt(rd(a, 0, i) + rd(a, 1, j) + rd(a, 2, l) + 0.000000059604644775390625) for a in range(6)) <= sum(ll(i, j, k) * tl(k, 2, l) for k in range(cLen(n))) + cEP() for i in range(9) for j in range(9) for l in range(9)) else 0

assert all(cCH(n) != 0 or (all(0 < cH(n, d) for d in range(3)) and all(cIx(n, k) < cIx(n, k + 1) for k in range(cLen(n))) and 0 < cLeaf(n)) for n in range(nN()))
assert all(cCH(n) == 0 or (n < cCH(n) and cCH(n) + 1 < nN() and cLO(cCH(n) + 1, cAX(n)) <= cHI(cCH(n), cAX(n)) and all(cLO(cCH(n), d) <= cLO(n, d) and cHI(n, d) <= cHI(cCH(n) + 1, d) and (d == cAX(n) or (cHI(n, d) <= cHI(cCH(n), d) and cLO(cCH(n) + 1, d) <= cLO(n, d))) for d in range(3))) for n in range(nN()))
assert 0 < nN() and all(cLO(0, d) <= (0 if d < 2 else -128) and 128 <= cHI(0, d) for d in range(3))
assert all(abs(CQ(q, d)) <= 28 for q in range(nQ()) for d in range(3))
assert sum(cWU(q) * (8 * exp(-cA(q) * 10000)) for q in range(nQ())) <= cTH()
assert sum(ZT(a) for a in range(6)) <= 21 and 0.25 <= cEP()

def LC(k: Nat, a: Nat) -> Real: ...

def nB() -> Nat: ...

def oK() -> Nat: ...

def nK() -> Nat: ...

def TH2() -> Real: ...

@table(nB(), nsL())
def cE0(k: Nat, i: Nat) -> Real:
    return mC(k, noL() + i)

@table(nB(), ndL())
def cE(k: Nat, a: Nat) -> Real:
    return sum(gCL(a, i) * cE0(k, i) for i in range(nsL()))

@table(ndL(), ndL())
def cEE(b: Nat, a: Nat) -> Real:
    return sum(gCL(b, i) * cE(noL() + i, a) for i in range(nsL()))

@table(nB(), ndL())
def cV(k: Nat, a: Nat) -> Real:
    return cE(k, a) + sum(LC(k, b) * cEE(b, a) for b in range(ndL())) / 2

def ctl(k: Nat, l: Nat) -> Real:
    return mC(k, l) + sum(LC(k, a) * cV(l, a) + LC(l, a) * cV(k, a) for a in range(ndL()))

@table(4 * nK(), 4 * nK())
def ctK(k: Nat, l: Nat) -> Real:
    return ctl(oK() + k, oK() + l) if l <= k else 0

def cD(k: Nat) -> Real:
    return TH2() / (2 * cWU(k // 4) * (la(oK() + k) / vol(la(oK() + k))))

def cPos(q: Nat, s: Nat, d: Nat) -> Real:
    return CQ(q, d) if d == 2 or s == 0 or s + d == 2 else -CQ(q, d)

assert nQ() == nK() + 12 and 0 < TH2()
assert all(cWL(q) <= cWU(q) * cA(q) and all(la(oK() + (4 * q + s)) == cA(q) and all(LB(oK() + (4 * q + s), d) == cPos(q, s, d) for d in range(3)) for s in range(4)) for q in range(nK()))
assert all(8 * cWL(nK() + t) <= PC(t) and cA(nK() + t) == la(oP() + t) and all(CQ(nK() + t, d) == LB(oP() + t, d) and cM(nK() + t, d) == LB(oP() + t, d) for d in range(3)) for t in range(12))
assert psd(4 * nK(), lambda i, j: (cD(i) if i == j else 0) - (ctK(i, j) if j <= i else ctK(j, i)))

def oG() -> Nat: ...

def nG() -> Nat: ...

def GA(c: Nat, k: Nat) -> Real: ...

def DG(k: Nat) -> Real: ...

def C5() -> Real: ...

def KAP() -> Real: ...

assert 0 < KAP() and 0 <= C5() and cEP() <= 0.6875 and KAP() + 114.75 / KAP() * C5() + cTH() + 0.0137 + TH2() + TH3() <= 1
assert all(0 < DG(k) and sum((GA(c, k) * DG(k)) ** 2 for c in range(3)) <= C5() for k in range(nG()))

@table(nG(), nM())
def gP0(k: Nat, i: Nat) -> Real:
    return mS(oG() + k, noL() + i)

@table(nG(), ndL())
def gP(k: Nat, a: Nat) -> Real:
    return sum(mUc(a, i) * gP0(k, i) for i in range(nM()))

@table(nG(), nG())
def ctH(k: Nat, l: Nat) -> Real:
    return ctl(oG() + k, oG() + l) if l <= k else 0

def ctG(k: Nat, l: Nat) -> Real:
    return ctH(k, l) if l <= k else ctH(l, k)

assert psd(nG(), lambda i, j: (DG(i) if i == j else 0) - ctG(i, j))

@table(nG(), 3, ndL())
def gz1(l: Nat, c: Nat, a: Nat) -> Real:
    return 0 if GA(c, l) == 0 else GA(c, l) * sum(0 if GA(c, k) == 0 else GA(c, k) * (gP(k, a) * ctG(k, l)) for k in range(nG()))

@table(ndL(), ndL())
def HH2(a: Nat, b: Nat) -> Real:
    return HH1(a, b) - 918 / KAP() * sum(sum(gP(l, b) * gz1(l, c, a) for l in range(nG())) for c in range(3))

def nR() -> Nat: ...

def RR(t: Nat, p: Nat) -> Real: ...

def DD(t: Nat) -> Real: ...

assert 3 <= nR() and 3 <= ndL()

@table(tri(ndL()), tri(ndL()))
def oM(p: Nat, q: Nat) -> Real:
    return (eriL(pa(p), pa(q), pb(p), pb(q)) + eriL(pa(p), pb(q), pb(p), pa(q)) + eriL(pb(p), pa(q), pa(p), pb(q)) + eriL(pb(p), pb(q), pa(p), pa(q))) / 4

@table(nG(), nsL(), 3)
def gPX(k: Nat, i: Nat, d: Nat) -> Real:
    return lpx(oG() + k, noL() + i, d)

@table(nG(), nsL())
def gPE(k: Nat, i: Nat) -> Real:
    return la(oG() + k) + la(noL() + i)

@table(tri(nsL()), 3)
def oB0(p: Nat, c: Nat) -> Real:
    return sum(0 if GA(c, k) == 0 else GA(c, k) * (gP0(k, pa(p)) * gP0(k, pb(p)) * om(gPE(k, pa(p)) * gPE(k, pb(p)) / (gPE(k, pa(p)) + gPE(k, pb(p))), sum((gPX(k, pb(p), d) - gPX(k, pa(p), d)) ** 2 for d in range(3)))) for k in range(nG()))

@table(nsL(), ndL(), 3)
def oB1(j: Nat, a: Nat, c: Nat) -> Real:
    return sum(gCL(a, i) * oB0(pix(i, j), c) for i in range(nsL()))

@table(tri(ndL()), 3)
def oB(p: Nat, c: Nat) -> Real:
    return sum(gCL(pb(p), j) * oB1(j, pa(p), c) for j in range(nsL()))

@table(1)
def by0(i: Nat) -> Real:
    return boys(0, 0)

def om0(a: Real) -> Real:
    b = 0.5 / a
    c = b * b
    r = sqrt(a / pi)
    f = 2 * r * by0(0)
    m1 = b * f + r / a
    m2 = 3 * b
    m3 = 5 * b * m1 - 2 * c * f
    m4 = 7 * b * m2 - 6 * c
    m5 = 9 * b * m3 - 12 * c * m1
    m6 = 11 * b * m4 - 20 * c * m2
    m7 = 13 * b * m5 - 30 * c * m3
    return m1 + OQ(1) * m2 + OQ(2) * m3 + OQ(3) * m4 + OQ(4) * m5 + OQ(5) * m6 + OQ(6) * m7

@table(nG(), ndL())
def gV(k: Nat, a: Nat) -> Real:
    return sum(gCL(a, i) * gP0(k, i) for i in range(nsL())) + gP(k, a) / 2

@table(nG(), nG())
def gWH(k: Nat, l: Nat) -> Real:
    s = mS(oG() + k, oG() + l)
    return s * s * om0((la(oG() + k) + la(oG() + l)) / 2) + 0.5 / KAP() * (ctG(k, l) * (s + sum(gP(k, a) * gV(l, a) + gP(l, a) * gV(k, a) for a in range(ndL())))) if l <= k else 0

def gW(k: Nat, l: Nat) -> Real:
    return gWH(k, l) if l <= k else gWH(l, k)

@table(nG(), 3)
def gW1(k: Nat, b: Nat) -> Real:
    return sum(GA(b, l) * gW(k, l) for l in range(nG()))

def gM3(c: Nat, b: Nat) -> Real:
    return sum(GA(c, k) * gW1(k, b) for k in range(nG()))

@table(nR(), tri(ndL()))
def oR(t: Nat, p: Nat) -> Real:
    return RR(t, p)

@table(tri(ndL()), nR())
def oV(p: Nat, t: Nat) -> Real:
    return sum(oR(t, q) * oM(p, q) for q in range(tri(ndL())))

@table(nR(), tri(ndL()))
def oVt(t: Nat, p: Nat) -> Real:
    return oV(p, t)

@table(nR(), nR())
def oO(t: Nat, u: Nat) -> Real:
    return ((gM3(t, u) if u < 3 else 0) + 2 * sum(oR(u, p) * oB(p, t) for p in range(tri(ndL()))) if t < 3 else 0) + sum(oR(t, p) * oVt(u, p) for p in range(tri(ndL())))

assert psd(nR(), lambda i, j: (DD(i) if i == j else 0) - oO(i, j))

def gGp(c: Nat, p: Nat) -> Real:
    return 2 * hw(p) * sum(GA(c, k) * (gP(k, pa(p)) * gP(k, pb(p))) for k in range(nG()))

@table(tri(ndL()), nR())
def oE(p: Nat, t: Nat) -> Real:
    return (1 if p == pix(t, t) else 0) if t < 3 else oR(t, p)

@table(tri(ndL()), nR())
def oF(q: Nat, t: Nat) -> Real:
    return 2 * (oR(t, q) + (gGp(t, q) if t < 3 else 0)) - DD(t) * oE(q, t)

def oW(p: Nat, q: Nat) -> Real:
    return sum(oE(p, t) * oF(q, t) for t in range(nR()))

def nZ() -> Nat: ...

def ZD(p: Nat) -> Real: ...

def GI(a: Nat, b: Nat) -> Nat: ...

def FI(t: Nat, a: Nat) -> Nat: ...

def KI(t: Nat) -> Nat: ...

def LI(t: Nat) -> Real: ...

def nI() -> Nat: ...

def FR(t: Nat, a: Nat) -> Real:
    return real(FI(t, a)) - 100

def KR(t: Nat) -> Real:
    return real(KI(t)) - 100

def zM(i: Nat, j: Nat) -> Real:
    return ZD(pix(i, j))

def zF(a: Nat, c: Nat) -> Real:
    return sum(abs(LI(t)) * (FR(t, a) * FR(t, c)) for t in range(nI()))

def zT(a: Nat, b: Nat, c: Nat, e: Nat) -> Real:
    return (zM(GI(a, b), GI(c, e)) if GI(a, b) < nZ() and GI(c, e) < nZ() else 0) + ((zF(a, c) if a == b else 0) if c == e else 0)

def zl(a: Nat, b: Nat) -> Real:
    return (sum(abs(LI(t)) * ((2 * KR(t) + 1) * FR(t, a)) for t in range(nI())) if a == b else 0) - (zM(GI(a, b), 0) + zM(0, GI(a, b)) if GI(a, b) < nZ() else 0)

def zc() -> Real:
    return sum(abs(LI(t)) * (KR(t) * (KR(t) + 1)) for t in range(nI())) + zM(0, 0)

@table(ndL(), ndL())
def zK(b: Nat, e: Nat) -> Real:
    return HH2(b, e) - sum(zT(a, b, a, e) for a in range(ndL())) + zl(b, e)

def zU(b: Nat, c: Nat, a: Nat, e: Nat) -> Real:
    return 19 * (zK(b, e) if c == a else 0) - 342 * zT(a, b, c, e)

assert 0 < nZ()
assert psd(ndL(), lambda i, j: zK(i, j))
assert psd(nZ(), lambda i, j: zM(i, j))

@table(tri(ndL()), tri(ndL()))
def zW(p: Nat, q: Nat) -> Real:
    return 171 * oW(p, q) + hw(p) * hw(q) * (zU(pa(p), pb(p), pa(q), pb(q)) + zU(pa(p), pb(p), pb(q), pa(q)) + zU(pb(p), pa(p), pa(q), pb(q)) + zU(pb(p), pa(p), pb(q), pa(q)))

assert psd(tri(ndL()), lambda i, j: zW(i, j))

def noU() -> Nat: ...

def nsU() -> Nat: ...

def ndU() -> Nat: ...

def gDU(a: Nat, i: Nat) -> Real: ...

@table(tri(nsU()))
def pSU(p: Nat) -> Real:
    return mS(noU() + pa(p), noU() + pb(p))

@table(tri(nsU()))
def pEU(p: Nat) -> Real:
    return la(noU() + pa(p)) + la(noU() + pb(p))

@table(tri(nsU()), 3)
def pXU(p: Nat, d: Nat) -> Real:
    return lpx(noU() + pa(p), noU() + pb(p), d)

@table(ndU(), nsU())
def gHU(a: Nat, j: Nat) -> Real:
    return sum(gDU(a, i) * mS(noU() + i, noU() + j) for i in range(nsU()))

@table(ndU(), ndU())
def gMU(a: Nat, b: Nat) -> Real:
    return sum(gDU(b, j) * gHU(a, j) for j in range(nsU()))

@table(ndU(), ndU())
def gLU(j: Nat, i: Nat) -> Real:
    return (gMU(i, j) - sum(gLU(k, j) * gLU(k, i) for k in range(j))) / sqrt(gMU(j, j) - sum(gLU(k, j) * gLU(k, j) for k in range(j)))

@table(ndU(), nsU())
def gCU(j: Nat, i: Nat) -> Real:
    return 1 / gLU(j, j) * (gDU(j, i) - sum(gLU(k, j) * gCU(k, i) for k in range(j)))

assert all(0 < gLU(j, j) for j in range(ndU()))

@table(tri(nsU()), tri(nsU()))
def e0U(p: Nat, q: Nat) -> Real:
    return pSU(p) * pSU(q) * ferf(pEU(p) * pEU(q) / (pEU(p) + pEU(q)), sum((pXU(q, d) - pXU(p, d)) ** 2 for d in range(3))) if q <= p else 0

def e1U(p: Nat, q: Nat) -> Real:
    return e0U(p, q) if q <= p else e0U(q, p)

@table(tri(nsU()), nsU(), ndU())
def e2U(q: Nat, j: Nat, a: Nat) -> Real:
    return sum(gCU(a, i) * e1U(pix(i, j), q) for i in range(nsU()))

@table(tri(nsU()), tri(ndU()))
def e3U(q: Nat, p: Nat) -> Real:
    return sum(gCU(pb(p), j) * e2U(q, j, pa(p)) for j in range(nsU()))

@table(tri(ndU()), nsU(), ndU())
def e4U(p: Nat, j: Nat, a: Nat) -> Real:
    return sum(gCU(a, i) * e3U(pix(i, j), p) for i in range(nsU()))

@table(tri(ndU()), tri(ndU()))
def e5U(p: Nat, q: Nat) -> Real:
    return sum(gCU(pb(q), j) * e4U(p, j, pa(q)) for j in range(nsU()))

def eriU(a: Nat, b: Nat, c: Nat, e: Nat) -> Real:
    return e5U(pix(c, e), pix(a, b))

def N19() -> Nat: ...

def N17() -> Nat: ...

def C19(s: Nat, a: Nat) -> Nat: ...

def C17(s: Nat, a: Nat) -> Nat: ...

def B19(b: Nat) -> Nat: ...

def B17(b: Nat) -> Nat: ...

def HK(a: Nat) -> Nat: ...

def CF(s: Nat) -> Real: ...

def EUP() -> Real: ...

@table(N19())
def K19(s: Nat) -> Nat:
    return sum(C19(s, a) * HK(a) for a in range(ndU()))

@table(N17())
def K17(s: Nat) -> Nat:
    return sum(C17(s, a) * HK(a) for a in range(ndU()))

def fnd19(key: Nat, b: Nat) -> Nat:
    return N19() - sum(N19() - (B19(b) + s) if K19(B19(b) + s) == key else 0 for s in range(B19(b + 1) - B19(b)))

def fnd17(key: Nat, b: Nat) -> Nat:
    return N17() - sum(N17() - (B17(b) + s) if K17(B17(b) + s) == key else 0 for s in range(B17(b + 1) - B17(b)))

def sl19(key: Nat) -> Nat:
    return fnd19(key, key % 65521)

def sl17(key: Nat) -> Nat:
    return fnd17(key, key % 65521)

def uC(J: Nat, i: Nat, j: Nat, a: Nat) -> Nat:
    return C17(J, a) + (1 if a == j else 0) + (1 if a == i else 0)

def uV(J: Nat, i: Nat, j: Nat, s: Nat) -> Real:
    return (CF(s) if all(uC(J, i, j, a) == C19(s, a) for a in range(ndU())) else 0) if s < N19() else 0

def uX(J: Nat, i: Nat, j: Nat) -> Real:
    return uV(J, i, j, sl19(K17(J) + HK(j) + HK(i)))

@table(nsU(), nsU())
def uH0(i: Nat, j: Nat) -> Real:
    return mT(noU() + i, noU() + j) - sum(NZ(a) * mV(a, noU() + i, noU() + j) for a in range(6))

@table(ndU(), ndU())
def uH(a: Nat, b: Nat) -> Real:
    return sum(gCU(b, j) * sum(gCU(a, i) * uH0(i, j) for i in range(nsU())) for j in range(nsU()))

def uQ(J: Nat) -> Real:
    @table(ndU(), ndU())
    def uY(i: Nat, j: Nat) -> Real:
        return uX(J, i, j)
    return sum(sum(0 if uY(i, j) == 0 else uY(i, j) * (171 * sum(sum(0 if uY(k, l) == 0 else uY(k, l) * eriU(k, i, l, j) for l in range(ndU())) for k in range(ndU())) + 19 * sum(uY(k, j) * uH(k, i) for k in range(ndU())) + (ENUC() - EUP()) * uY(i, j)) for i in range(ndU())) for j in range(ndU()))

def uM(s: Nat, i: Nat, j: Nat, J: Nat) -> Nat:
    return (1 if all(uC(J, i, j, a) == C19(s, a) for a in range(ndU())) else 0) if J < N17() else 0

def uK(s: Nat, i: Nat, j: Nat) -> Nat:
    return 1 if C19(s, i) == 0 or C19(s, j) <= (1 if j == i else 0) else uM(s, i, j, sl17(K19(s) - HK(i) - HK(j)))

assert all(sl17(K17(J)) == J and sum(C17(J, a) for a in range(ndU())) == 17 for J in range(N17()))
assert all(0 < uK(s, i, j) for s in range(N19()) for i in range(ndU()) for j in range(ndU()))
assert sum(uQ(J) / prod(real(factorial(C17(J, a))) for a in range(ndU())) for J in range(N17())) < 0

assert EUP() <= -155.43211
assert -157.28250 <= ECON() - 14.25 - zc()
```

## Proof

Comments that start with `-->` or `/->` are Lean's own output: what is new in the first goal and its hypotheses before the next tactic, apart from very long entries. In them, … is a subterm that hasn't changed since that goal or hypothesis was last shown.

```lean
-- Left out here: 939 repetitive declarations (Config, unit, unitOf, …, newton_shells).
section
noncomputable section
namespace BB
open QM Finset

@[fun_prop]
structure Orb (f : Space → ℝ) : Prop where
  trial : Trial f
  diff : Differentiable ℝ f

def comb {α : Type*} (n : ℕ) (c : ℕ → ℝ) (e : ℕ → α → ℝ) (x : α) : ℝ := ∑ i ∈ range n, c i * e i x

def comb2 (n : ℕ) (X : ℕ → ℕ → ℝ) (e : ℕ → Space → ℝ) (p : Space × Space) : ℝ :=
  ∑ j ∈ range n, comb n (fun i => X i j) e p.1 * e j p.2

def ip (f g : Space → ℝ) : ℝ := ∫ x, f x * g x

structure ON (n : ℕ) (e : ℕ → Space → ℝ) : Prop where
  orb : ∀ i, Orb (e i)
  on : ∀ i < n, ∀ j < n, ip (e i) (e j) = if i = j then 1 else 0

variable {n N : ℕ} {e : ℕ → Space → ℝ} {F G : Multiset ℕ → ℝ}

theorem orb_comb (h : ∀ i, Orb (e i)) (n : ℕ) (c : ℕ → ℝ) : Orb (comb n c e) := by
  have := fun i => (h i).trial
  --> this : ∀ (i : ℕ), Trial (e i)
  have := fun i => (h i).diff
  --> this : ∀ (i : ℕ), Differentiable ℝ (e i)
  constructor <;> unfold comb <;> fun_prop

theorem Orb.rapid {f} (h : Orb f) : Rapid f := h.trial.rapid

theorem rapid_comb (h : ∀ i, Rapid (e i)) (n : ℕ) (c : ℕ → ℝ) : Rapid (comb n c e) := by
  unfold comb; /-> ⊢ Rapid fun x => ∑ i ∈ range n, c i * e i x -/ fun_prop

theorem rapid_comb2 (h : ∀ i, Rapid (e i)) (n : ℕ) (X : ℕ → ℕ → ℝ) : Rapid (comb2 n X e) := by
  have := fun j => (rapid_comb h n fun i => X i j).tensor (h j)
  --> this : ∀ (j : ℕ), Rapid fun x => comb n (fun i => X i j) e x.1 * e j x.2
  exact Rapid.sum _ (fun j _ => this j)

theorem ON.rapid (h : ON n e) (i : ℕ) : Rapid (e i) := (h.orb i).rapid

theorem ip_comm (f g : Space → ℝ) : ip f g = ip g f := by simp [ip, mul_comm]

theorem ip_self_nonneg (f : Space → ℝ) : 0 ≤ ip f f := integral_nonneg fun _ => mul_self_nonneg _

theorem ip_comb (h : ∀ i, Rapid (e i)) {f} (hf : Rapid f) (n : ℕ) (c : ℕ → ℝ) :
    ip (comb n c e) f = ∑ i ∈ range n, c i * ip (e i) f := by
  simp (disch := fun_prop) only [ip, comb, sum_mul, mul_assoc, integral_finsetSum, integral_const_mul]

theorem ON.coeff (h : ON n e) (c : ℕ → ℝ) {i} (hi : i < n) : ip (e i) (comb n c e) = c i := by
  rw [ip_comm, ip_comb h.rapid (h.rapid i), sum_congr rfl fun j hj => by rw [h.on j (mem_range.1 hj) i hi]]
  --> ⊢ (∑ j ∈ range n, c j * if j = i then 1 else 0) = c i
  simp [hi]

theorem ON.ip (h : ON n e) (c d : ℕ → ℝ) : ip (comb n c e) (comb n d e) = ∑ i ∈ range n, c i * d i := by
  rw [ip_comb h.rapid (rapid_comb h.rapid _ _)]
  --> ⊢ ∑ i ∈ range n, c i * BB.ip (e i) (comb n d e) = ∑ i ∈ range n, c i * d i
  exact sum_congr rfl fun i hi => by rw [h.coeff d (mem_range.1 hi)]

def ms (I : Fin N → ℕ) : Multiset ℕ := (List.ofFn I : List ℕ)

def tup (n N : ℕ) : Finset (Fin N → ℕ) := Fintype.piFinset fun _ => range n

def SS (n N : ℕ) (F : Multiset ℕ → ℝ) : ℝ := ∑ I ∈ tup n N, F (ms I)

def wf (n : ℕ) (e : ℕ → Space → ℝ) (N : ℕ) (v : Multiset ℕ → ℝ) (x : Config N) : ℝ :=
  ∑ I ∈ tup n N, v (ms I) * ∏ k, e (I k) (x k)

theorem ms_cons (i : ℕ) (I : Fin N → ℕ) : ms (Fin.cons i I : Fin (N + 1) → ℕ) = i ::ₘ ms I := by
  simp [ms, List.ofFn_succ]

theorem ms_perm (I : Fin N → ℕ) (σ : Equiv.Perm (Fin N)) : ms (I ∘ σ) = ms I :=
  Multiset.coe_eq_coe.2 (σ.ofFn_comp_perm I)

theorem sum_tup (H : (Fin (N + 1) → ℕ) → ℝ) :
    ∑ I ∈ tup n (N + 1), H I = ∑ J ∈ tup n N, ∑ i ∈ range n, H (Fin.cons i J) := by
  rw [← sum_product']
  --> ⊢ ∑ I ∈ tup n (N + 1), H I = ∑ x ∈ tup n N ×ˢ range n, H (Fin.cons x.2 x.1)
  refine sum_nbij' (fun I => (Fin.tail I, I 0)) (fun p => Fin.cons p.2 p.1) ?_ ?_ ?_ ?_ ?_ <;>
    simp +contextual [tup, Fin.forall_fin_succ, Fin.tail]

theorem SS_succ : SS n (N + 1) F = SS n N fun m => ∑ i ∈ range n, F (i ::ₘ m) := by
  simp only [SS, sum_tup, ms_cons]

theorem SS_zero : SS n 0 F = F 0 := by simp [SS, tup, ms]

theorem SS_add : SS n N (fun m => F m + G m) = SS n N F + SS n N G := sum_add_distrib

theorem SS_sub : SS n N (fun m => F m - G m) = SS n N F - SS n N G := sum_sub_distrib ..

theorem SS_mul (c : ℝ) : SS n N (fun m => c * F m) = c * SS n N F := (mul_sum ..).symm

theorem SS_sum {ι : Type*} (s : Finset ι) (H : ι → Multiset ℕ → ℝ) :
    SS n N (fun m => ∑ a ∈ s, H a m) = ∑ a ∈ s, SS n N (H a) := sum_comm

theorem SS_mono (h : ∀ m : Multiset ℕ, m.card = N → (∀ i ∈ m, i < n) → F m ≤ G m) : SS n N F ≤ SS n N G :=
  sum_le_sum fun I hI => h _ (by simp [ms]) (by simpa [ms, tup] using hI)

theorem SS_count {j : ℕ} (hj : j < n) (N : ℕ) (F : Multiset ℕ → ℝ) :
    SS n (N + 1) (fun m => m.count j * F m) = (N + 1) * SS n N fun m => F (j ::ₘ m) := by
  have step : ∀ (F : Multiset ℕ → ℝ) (m : Multiset ℕ), ∑ i ∈ range n, ((i ::ₘ m).count j : ℝ) * F (i ::ₘ m) =
      m.count j * (∑ i ∈ range n, F (i ::ₘ m)) + F (j ::ₘ m) := fun F m => by
    --> m : Multiset ℕ
    --> ⊢ ∑ i ∈ range n, ↑(Multiset.count j (i ::ₘ m)) * F (i ::ₘ m) = ↑(Multiset.count j m) * ∑ i ∈ range n, F (i ::ₘ m) + F (j ::ₘ m)
    simp [Multiset.count_cons, add_mul, sum_add_distrib, mul_sum, hj]
  induction N generalizing F with
  --> ⊢ (SS n (0 + 1) fun m => ↑(Multiset.count j m) * F m) = (↑0 + 1) * SS n 0 fun m => F (j ::ₘ m)
  | zero => rw [SS_succ]; simp only [step]; /-> ⊢ (SS n 0 fun m => ↑(Multiset.count j m) * ∑ i ∈ range n, F (i ::ₘ m) + F (j ::ₘ m)) = … -/ simp [SS_zero]
  | succ N ih =>
    --> ih : ∀ (F : Multiset ℕ → ℝ), (SS n (N + 1) fun m => ↑(Multiset.count j m) * F m) = (↑N + 1) * SS n N fun m => F (j ::ₘ m)
    --> ⊢ (SS n (N + 1 + 1) fun m => ↑(Multiset.count j m) * F m) = (↑(N + 1) + 1) * SS n (N + 1) fun m => F (j ::ₘ m)
    rw [SS_succ]; simp only [step]
    --> ⊢ (SS n (N + 1) fun m => ↑(Multiset.count j m) * ∑ i ∈ range n, F (i ::ₘ m) + F (j ::ₘ m)) = …
    rw [SS_add, ih, SS_succ (F := fun m => F (j ::ₘ m))]
    --> ⊢ (((↑N + 1) * SS n N fun m => ∑ i ∈ range n, F (i ::ₘ j ::ₘ m)) + SS n N fun m => ∑ i ∈ range n, F (j ::ₘ i ::ₘ m)) = (↑(N + 1) + 1) * SS n N fun m => ∑ i ∈ range n, F (j ::ₘ i ::ₘ m)
    simp only [Multiset.cons_swap j]; push_cast; /-> ⊢ (… + SS n N fun m => ∑ i ∈ range n, F (i ::ₘ j ::ₘ m)) = (↑N + 1 + 1) * SS n N fun m => ∑ i ∈ range n, F (i ::ₘ j ::ₘ m) -/ ring

theorem wf_cons (v : Multiset ℕ → ℝ) (a : Space) (y : Config N) :
    wf n e (N + 1) v (Fin.cons a y) = wf n e N (fun m => comb n (fun i => v (i ::ₘ m)) e a) y := by
  simp only [wf, sum_tup, ms_cons, Fin.prod_univ_succ, Fin.cons_zero, Fin.cons_succ, comb, sum_mul, mul_assoc]

theorem wf_perm (v : Multiset ℕ → ℝ) (σ : Equiv.Perm (Fin N)) (x : Config N) :
    wf n e N v (x ∘ σ) = wf n e N v x := by
  symm
  --> ⊢ wf n e N v x = wf n e N v (x ∘ ⇑σ)
  refine sum_nbij' (· ∘ σ) (· ∘ σ.symm) ?_ ?_ ?_ ?_ fun I _ => ?_
  --> ⊢ ∀ a ∈ tup n N, a ∘ ⇑σ ∈ tup n N
  · simp +contextual [tup]
  --> ⊢ ∀ a ∈ tup n N, a ∘ ⇑(Equiv.symm σ) ∈ tup n N
  · simp +contextual [tup]
  --> ⊢ ∀ a ∈ tup n N, (a ∘ ⇑σ) ∘ ⇑(Equiv.symm σ) = a
  · simp [Function.comp_assoc]
  --> ⊢ ∀ a ∈ tup n N, (a ∘ ⇑(Equiv.symm σ)) ∘ ⇑σ = a
  · simp [Function.comp_assoc]
  --> I : Fin N → ℕ;  x✝ : I ∈ tup n N
  --> ⊢ v (ms I) * ∏ k, e (I k) (x k) = v (ms (I ∘ ⇑σ)) * ∏ k, e ((I ∘ ⇑σ) k) ((x ∘ ⇑σ) k)
  · rw [ms_perm, ← σ.prod_comp univ _ (by simp)]; /-> ⊢ v (ms I) * ∏ x_1, e (I (σ x_1)) (x (σ x_1)) = v (ms I) * ∏ k, e ((I ∘ ⇑σ) k) ((x ∘ ⇑σ) k) -/ rfl

theorem trial_wf (h : ∀ i, Orb (e i)) (n N : ℕ) (v : Multiset ℕ → ℝ) : Trial (wf n e N v) := by
  have := fun i => (h i).trial
  --> this : ∀ (i : ℕ), Trial (e i)
  unfold wf; /-> ⊢ Trial fun x => ∑ I ∈ tup n N, v (ms I) * ∏ k, e (I k) (x k) -/ fun_prop

theorem diff_wf (h : ∀ i, Orb (e i)) (n N : ℕ) (v : Multiset ℕ → ℝ) : Differentiable ℝ (wf n e N v) := by
  refine Differentiable.fun_sum fun I _ => Differentiable.const_mul (fun x => ?_) _
  --> I : Fin N → ℕ;  x✝ : I ∈ tup n N;  x : Config N  ⊢ DifferentiableAt ℝ (fun y => ∏ k, e (I k) (y k)) x
  exact (HasFDerivAt.finsetProd fun k _ =>
    (((h (I k)).diff.comp (differentiable_apply k)) x).hasFDerivAt).differentiableAt

theorem integral_cons {H : Config (N + 1) → ℝ} (h : Integrable H) :
    ∫ x, H x = ∫ a : Space, ∫ y : Config N, H (Fin.cons a y) := by
  have m := (volume_preserving_piFinSuccAbove (fun _ : Fin (N + 1) => Space) 0).symm
  rw [← m.integral_comp', Measure.volume_eq_prod, integral_prod]
  · simp [MeasurableEquiv.piFinSuccAbove, Fin.consEquiv]
  · exact (m.integrable_comp_emb (MeasurableEquiv.measurableEmbedding _)).2 h

theorem integral_perm (H : Config N → ℝ) (σ : Equiv.Perm (Fin N)) : ∫ x : Config N, H (x ∘ σ) = ∫ x, H x :=
  (volume_measurePreserving_piCongrLeft (fun _ : Fin N => Space) σ).symm.integral_comp' H

theorem integral_SS {α : Type*} [MeasureSpace α] {H : Multiset ℕ → α → ℝ} (h : ∀ m, Integrable (H m)) :
    ∫ a, SS n N (fun m => H m a) = SS n N fun m => ∫ a, H m a := integral_finsetSum _ fun _ _ => h _

theorem norm_wf (h : ON n e) (N : ℕ) (v : Multiset ℕ → ℝ) :
    ∫ x, wf n e N v x ^ 2 = SS n N fun m => v m ^ 2 := by
  induction N generalizing v with
  --> ⊢ ∫ (x : Config 0), wf n e 0 v x ^ 2 = SS n 0 fun m => v m ^ 2
  | zero => simp [SS, wf, tup, ms, volume_pi, Measure.real]
  | succ N ih =>
    --> ih : ∀ (v : Multiset ℕ → ℝ), ∫ (x : Config N), wf n e N v x ^ 2 = SS n N fun m => v m ^ 2
    --> ⊢ ∫ (x : Config (N + 1)), wf n e (N + 1) v x ^ 2 = SS n (N + 1) fun m => v m ^ 2
    have := trial_wf h.orb n (N + 1) v
    --> this : Trial (wf n e (N + 1) v)
    rw [integral_cons (by fun_prop), SS_succ]
    --> ⊢ ∫ (a : Space) (y : Config N), wf n e (N + 1) v (Fin.cons a y) ^ 2 = SS n N fun m => ∑ i ∈ range n, v (i ::ₘ m) ^ 2
    simp only [wf_cons, ih]
    --> ⊢ (∫ (a : Space), SS n N fun m => comb n (fun i => v (i ::ₘ m)) e a ^ 2) = …
    rw [integral_SS fun m => by have := rapid_comb h.rapid n fun i => v (i ::ₘ m); /-> m : Multiset ℕ;  this : Rapid (comb n (fun i => v (i ::ₘ m)) e)  ⊢ Integrable (fun a => comb n (fun i => v (i ::ₘ m)) e a ^ 2) volume -/ fun_prop]
    --> ⊢ (SS n N fun m => ∫ (a : Space), …) = …
    simp only [sq, ← h.ip]; /-> ⊢ (SS n N fun m => ∫ (a : Space), comb n (fun i => v (i ::ₘ m)) e a * comb n (fun i => v (i ::ₘ m)) e a) = SS n N fun m => ip (comb n (fun i => v (i ::ₘ m)) e) (comb n (fun i => v (i ::ₘ m)) e) -/ rfl

theorem pd_wf (h : ∀ i, Orb (e i)) (v : Multiset ℕ → ℝ) (a : Space) (y : Config N) (k : Fin 3) :
    pd (unitOf 0 k) (wf n e (N + 1) v) (Fin.cons a y) =
      wf n e N (fun m => pd (unit k) (comb n (fun i => v (i ::ₘ m)) e) a) y := by
  refine pd_of_line (diff_wf h _ _ _ _) ?_
  --> ⊢ HasDerivAt (fun t => wf n e (N + 1) v (Fin.cons a y + t • unitOf 0 k)) (wf n e N … y) 0
  have (t : ℝ) : (Fin.cons a y : Config (N + 1)) + t • unitOf 0 k = Fin.cons (a + t • unit k) y := by
    funext i; /-> i : Fin (N + 1)  ⊢ (Fin.cons a y + t • unitOf 0 k) i = Fin.cons (a + t • unit k) y i -/ refine Fin.cases ?_ (fun j => ?_) i <;> simp [unitOf]
  simp only [this, wf_cons]
  --> ⊢ HasDerivAt (fun t => wf n e N (fun m => comb n (fun i => v (i ::ₘ m)) e (a + t • unit k)) y) … 0
  exact HasDerivAt.fun_sum fun I _ => HasDerivAt.mul_const
    (((orb_comb h n _).diff a).hasFDerivAt.hasLineDerivAt (unit k)) _

theorem one_wf (h : ON n e) {u : Space → ℝ} (hu : Weight u) (v : Multiset ℕ → ℝ) (i : Fin (N + 1)) :
    ∫ x, (gradSqOf i (wf n e (N + 1) v) x / 2 + u (x i) * wf n e (N + 1) v x ^ 2) =
      SS n N fun m => form₁ u (comb n (fun i => v (i ::ₘ m)) e) (comb n (fun i => v (i ::ₘ m)) e) := by
  have t := trial_wf h.orb n
  --> t : ∀ (N : ℕ) (v : Multiset ℕ → ℝ), Trial (wf n e N v)
  have p (x : Config (N + 1)) (k) : pd (unitOf i k) (wf n e (N + 1) v) (x ∘ Equiv.swap 0 i) =
      pd (unitOf 0 k) (wf n e (N + 1) v) x := by
    refine pd_of_line (diff_wf h.orb _ _ _ _) ?_
    --> ⊢ HasDerivAt (fun t => wf n e (N + 1) v (x ∘ ⇑(Equiv.swap 0 i) + t • unitOf i k)) (pd (unitOf 0 k) (wf n e (N + 1) v) x) 0
    have (t : ℝ) : x ∘ Equiv.swap 0 i + t • unitOf i k = (x + t • unitOf 0 k) ∘ Equiv.swap 0 i := by
      funext j; /-> j : Fin (N + 1)  ⊢ (x ∘ ⇑(Equiv.swap 0 i) + t • unitOf i k) j = ((x + t • unitOf 0 k) ∘ ⇑(Equiv.swap 0 i)) j -/ simp [unitOf, Pi.single_apply, Equiv.swap_apply_eq_iff]
    simp only [this, wf_perm]
    --> ⊢ HasDerivAt (fun t => wf n e (N + 1) v (x + t • unitOf 0 k)) (pd (unitOf 0 k) (wf n e (N + 1) v) x) 0
    exact (diff_wf h.orb _ _ _ x).hasFDerivAt.hasLineDerivAt _
  rw [← integral_perm _ (Equiv.swap 0 i)]
  --> ⊢ ∫ (x : Config (N + 1)), gradSqOf i (wf n e (N + 1) v) (x ∘ ⇑(Equiv.swap 0 i)) / 2 + u ((x ∘ ⇑(Equiv.swap 0 i)) i) * wf n e (N + 1) v (x ∘ ⇑(Equiv.swap 0 i)) ^ 2 = …
  simp only [gradSqOf, p, wf_perm, Function.comp_apply, Equiv.swap_apply_right]
  --> ⊢ ∫ (x : Config (N + 1)), (∑ x_1, pd (unitOf 0 x_1) (wf n e (N + 1) v) x ^ 2) / 2 + u (x 0) * wf n e (N + 1) v x ^ 2 = …
  rw [integral_cons (by have := t (N + 1) v; /-> this : Trial (wf n e (N + 1) v)  ⊢ Integrable (fun x => …) volume -/ fun_prop)]
  --> ⊢ ∫ (a : Space) (y : Config N), (∑ x, pd (unitOf 0 x) (wf n e (N + 1) v) (Fin.cons a y) ^ 2) / 2 + u (Fin.cons a y 0) * wf n e (N + 1) v (Fin.cons a y) ^ 2 = …
  have I (v) : Integrable fun x => wf n e N v x ^ 2 := by have := t N v; /-> this : Trial (wf n e N v) -/ fun_prop
  simp only [pd_wf h.orb, wf_cons, Fin.cons_zero, form₁]
  --> ⊢ ∫ (a : Space) (y : Config N), (∑ x, wf n e N (fun m => pd (unit x) (comb n (fun i => v (i ::ₘ m)) e) a) y ^ 2) / 2 + u a * wf n e N (fun m => comb n (fun i => v (i ::ₘ m)) e a) y ^ 2 = SS n N fun m => ∫ (x : Space), ∑ k, pd (unit k) (comb n (fun i => v (i ::ₘ m)) e) x * pd (unit k) (comb n (fun i => v (i ::ₘ m)) e) x / 2 + u x * (comb n (fun i => v (i ::ₘ m)) e x * comb n (fun i => v (i ::ₘ m)) e x)
  rw [← integral_SS fun m => by have := (orb_comb h.orb n fun i => v (i ::ₘ m)).trial; /-> m : Multiset ℕ;  this : Trial (comb n (fun i => v (i ::ₘ m)) e)  ⊢ Integrable (fun x => …) volume -/ fun_prop]
  --> ⊢ … = ∫ (a : Space), SS n N fun m => ∑ k, pd (unit k) (comb n (fun i => v (i ::ₘ m)) e) a * pd (unit k) (comb n (fun i => v (i ::ₘ m)) e) a / 2 + u a * (comb n (fun i => v (i ::ₘ m)) e a * comb n (fun i => v (i ::ₘ m)) e a)
  congr 1; funext a
  --> a : Space  ⊢ ∫ (y : Config N), … = …
  rw [integral_add ((integrable_finsetSum _ fun _ _ => I _).div_const _) ((I _).const_mul _), integral_div,
    integral_finsetSum _ fun _ _ => I _, integral_const_mul]
  --> ⊢ (∑ i, ∫ (a_1 : Config N), wf n e N (fun m => pd (unit i) (comb n (fun i => v (i ::ₘ m)) e) a) a_1 ^ 2) / 2 + u a * ∫ (a_1 : Config N), wf n e N … a_1 ^ 2 = …
  simp only [norm_wf h]
  --> ⊢ ((∑ x, SS n N fun m => pd (unit x) (comb n (fun i => v (i ::ₘ m)) e) a ^ 2) / 2 + u a * SS n N fun m => comb n (fun i => v (i ::ₘ m)) e a ^ 2) = …
  simp only [SS_add, SS_sum, SS_mul, div_eq_inv_mul, mul_sum, sq]

theorem two_wf (h : ON n e) {w : Space → ℝ} (hw : Weight w) (v : Multiset ℕ → ℝ) {i j : Fin (N + 2)}
    (hij : i ≠ j) : ∫ x : Config (N + 2), w (x i - x j) * wf n e (N + 2) v x ^ 2 =
      SS n N fun m => ∫ p : Space × Space, w (p.1 - p.2) * comb2 n (fun i j => v (i ::ₘ j ::ₘ m)) e p ^ 2 := by
  have t := trial_wf h.orb n
  --> t : ∀ (N : ℕ) (v : Multiset ℕ → ℝ), Trial (wf n e N v)
  obtain ⟨σ, h0, h1⟩ : ∃ σ : Equiv.Perm (Fin (N + 2)), σ i = 0 ∧ σ j = 1 := by
    refine ⟨(Equiv.swap i 0).trans (Equiv.swap (Equiv.swap i 0 j) 1), ?_, by simp⟩
    --> ⊢ (Equiv.trans (Equiv.swap i 0) (Equiv.swap ((Equiv.swap i 0) j) 1)) i = 0
    simp only [Equiv.trans_apply, Equiv.swap_apply_left]
    --> ⊢ (Equiv.swap ((Equiv.swap i 0) j) 1) 0 = 0
    refine Equiv.swap_apply_of_ne_of_ne (fun H => ?_) (by simp)
    --> H : 0 = (Equiv.swap i 0) j  ⊢ False
    rw [eq_comm, Equiv.swap_apply_eq_iff] at H; simp at H; /-> H : j = i -/ exact hij H.symm
  rw [← integral_perm _ σ]
  --> ⊢ ∫ (x : Config (N + 2)), w ((x ∘ ⇑σ) i - (x ∘ ⇑σ) j) * wf n e (N + 2) v (x ∘ ⇑σ) ^ 2 = …
  simp only [wf_perm, Function.comp_apply, h0, h1]
  --> ⊢ ∫ (x : Config (N + 2)), w (x 0 - x 1) * wf n e (N + 2) v x ^ 2 = …
  have ne : (0 : Fin (N + 2)) ≠ 1 := by simp
  rw [integral_cons (by have := t (N + 2) v; /-> this : Trial (wf n e (N + 2) v)  ⊢ Integrable (fun x => w (x 0 - x 1) * wf n e (N + 2) v x ^ 2) volume -/ fun_prop (disch := assumption))]
  --> ⊢ ∫ (a : Space) (y : Config (N + 1)), w (Fin.cons a y 0 - Fin.cons a y 1) * wf n e (N + 2) v (Fin.cons a y) ^ 2 = …
  have I (m) : Integrable fun p : Space × Space => w (p.1 - p.2) * comb2 n (fun i j => v (i ::ₘ j ::ₘ m)) e p ^ 2 := by
    have := rapid_comb2 h.rapid n fun i j => v (i ::ₘ j ::ₘ m); /-> this : Rapid (comb2 n (fun i j => v (i ::ₘ j ::ₘ m)) e) -/ fun_prop
  rw [← integral_SS I, Measure.volume_eq_prod, integral_prod _ (by exact integrable_finsetSum _ fun _ _ => I _)]
  --> ⊢ … = ∫ (x : Space) (y : Space), SS n N fun m => w ((x, y).1 - (x, y).2) * comb2 n (fun i j => v (i ::ₘ j ::ₘ m)) e (x, y) ^ 2
  congr 1; funext a
  --> a : Space
  --> ⊢ ∫ (y : Config (N + 1)), … = ∫ (y : Space), SS n N fun m => w ((a, y).1 - (a, y).2) * comb2 n (fun i j => v (i ::ₘ j ::ₘ m)) e (a, y) ^ 2
  simp only [wf_cons, Fin.cons_zero, Fin.cons_one]
  --> ⊢ ∫ (y : Config (N + 1)), w (a - y 0) * wf n e (N + 1) (fun m => comb n (fun i => v (i ::ₘ m)) e a) y ^ 2 = ∫ (y : Space), SS n N fun m => w (a - y) * …
  rw [integral_cons (by have := t (N + 1) fun m => comb n (fun i => v (i ::ₘ m)) e a; /-> this : Trial (wf n e (N + 1) fun m => comb n (fun i => v (i ::ₘ m)) e a)  ⊢ Integrable (fun y => w (a - y 0) * wf n e (N + 1) (fun m => comb n (fun i => v (i ::ₘ m)) e a) y ^ 2) volume -/ fun_prop)]
  --> ⊢ ∫ (a_1 : Space) (y : Config N), w (a - Fin.cons a_1 y 0) * wf n e (N + 1) … (Fin.cons a_1 y) ^ 2 = …
  simp only [wf_cons, Fin.cons_zero, integral_const_mul, norm_wf h, SS_mul]; /-> ⊢ (∫ (a_1 : Space), w (a - a_1) * SS n N fun m => comb n (fun i => comb n (fun i_1 => v (i_1 ::ₘ i ::ₘ m)) e a) e a_1 ^ 2) = ∫ (y : Space), w (a - y) * SS n N fun m => … -/ rfl

def sys (N : ℕ) (u w : Space → ℝ) (c : ℝ) : Particles N where
  mass _ := 1
  potential x := ∑ i, (u (x i) + ∑ j ∈ Iio i, w (x i - x j)) + c
  Allowed _ := True

theorem weight_sys {u w : Space → ℝ} (hu : Weight u) (hw : Weight w) (N : ℕ) (c : ℝ) :
    Weight (sys N u w c).potential := by
  unfold sys; /-> ⊢ Weight { mass := fun x => 1, potential := fun x => ∑ i, (u (x i) + ∑ j < i, w (x i - x j)) + c, Allowed := fun x => True }.potential -/ fun_prop

theorem energy_wf (h : ON n e) {u w : Space → ℝ} (hu : Weight u) (hw : Weight w) (c : ℝ) (v : Multiset ℕ → ℝ) :
    (sys (N + 2) u w c).energy (wf n e (N + 2) v) =
      (N + 2) * SS n (N + 1) (fun m => form₁ u (comb n (fun i => v (i ::ₘ m)) e) (comb n (fun i => v (i ::ₘ m)) e)) +
      (∑ i ∈ range (N + 2), i : ℕ) * SS n N (fun m =>
        ∫ p : Space × Space, w (p.1 - p.2) * comb2 n (fun i j => v (i ::ₘ j ::ₘ m)) e p ^ 2) +
      c * SS n (N + 2) fun m => v m ^ 2 := by
  have t := trial_wf h.orb n (N + 2) v
  --> t : Trial (wf n e (N + 2) v)
  have A := one_wf (N := N + 1) h hu v
  --> A : ∀ (i : Fin (N + 1 + 1)), ∫ (x : Config (N + 1 + 1)), gradSqOf i (wf n e (N + 1 + 1) v) x / 2 + u (x i) * wf n e (N + 1 + 1) v x ^ 2 = SS n (N + 1) fun m => form₁ u (comb n (fun i => v (i ::ₘ m)) e) (comb n (fun i => v (i ::ₘ m)) e)
  have B := fun i j => two_wf (N := N) (i := i) (j := j) h hw v
  --> B : ∀ (i j : Fin (N + 2)), i ≠ j → ∫ (x : Config (N + 2)), w (x i - x j) * wf n e (N + 2) v x ^ 2 = SS n N fun m => ∫ (p : Space × Space), w (p.1 - p.2) * comb2 n (fun i j => v (i ::ₘ j ::ₘ m)) e p ^ 2
  rw [← norm_wf h]
  --> ⊢ … = … + c * ∫ (x : Config (N + 2)), wf n e (N + 2) v x ^ 2
  generalize wf n e (N + 2) v = ψ at *
  --> ψ : Config (N + 2) → ℝ;  t : Trial ψ
  --> A : ∀ (i : Fin (N + 1 + 1)), ∫ (x : Config (N + 1 + 1)), gradSqOf i ψ x / 2 + u (x i) * ψ x ^ 2 = …
  --> B : ∀ (i j : Fin (N + 2)), i ≠ j → ∫ (x : Config (N + 2)), w (x i - x j) * ψ x ^ 2 = …
  --> ⊢ (sys (N + 2) u w c).energy ψ = … + c * ∫ (x : Config (N + 2)), ψ x ^ 2
  have : (sys (N + 2) u w c).energy ψ = ∫ x, (∑ i, (gradSqOf i ψ x / 2 + u (x i) * ψ x ^ 2) +
      ∑ i, ∑ j ∈ Iio i, w (x i - x j) * ψ x ^ 2 + c * ψ x ^ 2) := by
    simp only [Particles.energy, kinetic_eq, sys, mul_one, add_mul, sum_mul, sum_add_distrib, add_assoc]
  rw [this, integral_add (by fun_prop) (by fun_prop), integral_add (by fun_prop) (by fun_prop),
    integral_finsetSum _ (by intros; fun_prop), integral_finsetSum _ (by intros; fun_prop), integral_const_mul]
  --> ⊢ ((∑ i, ∫ (a : Config (N + 2)), gradSqOf i ψ a / 2 + u (a i) * ψ a ^ 2) + ∑ i, ∫ (a : Config (N + 2)), ∑ j < i, w (a i - a j) * ψ a ^ 2) + c * ∫ (a : Config (N + 2)), ψ a ^ 2 = …
  congr 2
  --> ⊢ ∑ i, … = (↑N + 2) * …
  · simp [A]
  --> ⊢ ∑ i, ∫ (a : Config (N + 2)), ∑ j < i, w (a i - a j) * ψ a ^ 2 = ↑(∑ i ∈ range (N + 2), i) * SS n N fun m => ∫ (p : Space × Space), w (p.1 - p.2) * comb2 n (fun i j => v (i ::ₘ j ::ₘ m)) e p ^ 2
  · rw [Nat.cast_sum, sum_mul, ← Fin.sum_univ_eq_sum_range]
    --> ⊢ … = ∑ i, ↑↑i * …
    refine sum_congr rfl fun i _ => ?_
    --> i : Fin (N + 2);  x✝ : i ∈ univ
    --> ⊢ ∫ (a : Config (N + 2)), ∑ j < i, w (a i - a j) * ψ a ^ 2 = ↑↑i * SS n N fun m => ∫ (p : Space × Space), w (p.1 - p.2) * comb2 n (fun i j => v (i ::ₘ j ::ₘ m)) e p ^ 2
    rw [integral_finsetSum _ (by intros; fun_prop), sum_congr rfl fun j hj => B i j (mem_Iio.1 hj).ne']
    --> ⊢ (∑ j < i, …) = ↑↑i * SS n N fun m => ∫ (p : Space × Space), w (p.1 - p.2) * comb2 n (fun i j => v (i ::ₘ j ::ₘ m)) e p ^ 2
    simp

end BB
end
end

-- Module BLin
section
noncomputable section
namespace BB
open QM Finset
open Numerics (tri pix pa pb hw NZ NX TT ZT psd)

abbrev BF (V : Type) [AddCommGroup V] [Module ℝ V] := V →ₗ[ℝ] V →ₗ[ℝ] ℝ

section
variable {V W : Type} [AddCommGroup V] [Module ℝ V] [AddCommGroup W] [Module ℝ W]

def lin (n : ℕ) (c : ℕ → ℝ) (v : ℕ → V) : V := ∑ i ∈ range n, c i • v i
def qf (n : ℕ) (M : ℕ → ℕ → ℝ) (x : ℕ → ℝ) : ℝ := ∑ i ∈ range n, ∑ j ∈ range n, x i * M i j * x j

variable {n : ℕ} {c c' x : ℕ → ℝ} {v : ℕ → V} {M M' : ℕ → ℕ → ℝ}

theorem map_lin (L : V →ₗ[ℝ] W) : L (lin n c v) = lin n c fun i => L (v i) := by simp [lin]
theorem linR (L : V →ₗ[ℝ] ℝ) : L (lin n c v) = ∑ i ∈ range n, c i * L (v i) := by simp [lin]
theorem linL (B : BF V) (w : V) : B (lin n c v) w = ∑ i ∈ range n, c i * B (v i) w := by simp [lin]
theorem lin_add : lin n (fun i => c i + c' i) v = lin n c v + lin n c' v := by simp [lin, add_smul, sum_add_distrib]
theorem lin_sub : lin n (fun i => c i - c' i) v = lin n c v - lin n c' v := by simp [lin, sub_smul]
theorem lin_mul (t : ℝ) : lin n (fun i => t * c i) v = t • lin n c v := by simp [lin, mul_smul, smul_sum]
theorem lin_sum (s : Finset ℕ) (D : ℕ → ℕ → ℝ) : lin n (fun i => ∑ a ∈ s, D a i) v = ∑ a ∈ s, lin n (D a) v := by
  simp only [lin, sum_smul]; /-> ⊢ ∑ x ∈ range n, ∑ i ∈ s, D i x • v x = ∑ a ∈ s, ∑ i ∈ range n, D a i • v i -/ exact sum_comm

theorem qf_add : qf n (fun i j => M i j + M' i j) x = qf n M x + qf n M' x := by simp [qf, mul_add, add_mul, sum_add_distrib]
theorem qf_sub : qf n (fun i j => M i j - M' i j) x = qf n M x - qf n M' x := by simp [qf, mul_sub, sub_mul]
theorem qf_mul (t : ℝ) : qf n (fun i j => t * M i j) x = t * qf n M x := by
  simp only [qf, mul_sum]; exact sum_congr rfl fun _ _ => sum_congr rfl fun _ _ => by ring
theorem qf_sum (s : Finset ℕ) (D : ℕ → ℕ → ℕ → ℝ) : qf n (fun i j => ∑ a ∈ s, D a i j) x = ∑ a ∈ s, qf n (D a) x := by
  simp only [qf, mul_sum, sum_mul]; rw [sum_comm (s := s)]; exact sum_congr rfl fun _ _ => sum_comm
theorem qf_lin (B : BF V) (u w : ℕ → V) : qf n (fun i j => B (u i) (w j)) x = B (lin n x u) (lin n x w) := by
  rw [linL]; simp only [linR, qf, mul_sum]; /-> ⊢ ∑ x_1 ∈ range n, ∑ x_2 ∈ range n, x x_1 * (B (u x_1)) (w x_2) * x x_2 = ∑ x_1 ∈ range n, ∑ i ∈ range n, x x_1 * (x i * (B (u x_1)) (w i)) -/ exact sum_congr rfl fun _ _ => sum_congr rfl fun _ _ => by ring
theorem qf_congr (h : ∀ i < n, ∀ j < n, M i j = M' i j) : qf n M x = qf n M' x :=
  sum_congr rfl fun i hi => sum_congr rfl fun j hj => by rw [h i (mem_range.1 hi) j (mem_range.1 hj)]
theorem qf_congr' (h : ∀ i < n, x i = c i) : qf n M x = qf n M c :=
  sum_congr rfl fun i hi => sum_congr rfl fun j hj => by rw [h i (mem_range.1 hi), h j (mem_range.1 hj)]
theorem qf_diag : qf n (fun i j => if i = j then c i else 0) x = ∑ i ∈ range n, c i * x i ^ 2 := …  -- left out, as it's much like another proof

theorem psd_diag (h : psd n fun i j => (if i = j then c i else 0) - M i j) (x : ℕ → ℝ) :
    qf n M x ≤ ∑ i ∈ range n, c i * x i ^ 2 := by
  have : 0 ≤ qf n (fun i j => (if i = j then c i else 0) - M i j) x := h x
  rwa [qf_sub, qf_diag, sub_nonneg] at this

theorem shift_eq (B : BF V) (hB : ∀ f g, B f g = B g f) (f g : V) (α β : ℕ → ℝ) :
    B (f + lin n α v) (g + lin n β v) = B f g + ∑ a ∈ range n,
      (α a * (B g (v a) + (∑ b ∈ range n, β b * B (v b) (v a)) / 2) +
       β a * (B f (v a) + (∑ b ∈ range n, α b * B (v b) (v a)) / 2)) := by
  have k : ∀ (g : V) (β α : ℕ → ℝ), ∑ a ∈ range n, α a * (B g (v a) + (∑ b ∈ range n, β b * B (v b) (v a)) / 2) =
      B g (lin n α v) + B (lin n β v) (lin n α v) / 2 := fun g β α => by
    --> ⊢ ∑ a ∈ range n, … = (B g) (lin n α v) + (B (lin n β v)) (lin n α v) / 2
    rw [linR, linR, sum_div, ← sum_add_distrib]
    --> ⊢ … = ∑ x ∈ range n, (α x * (B g) (v x) + α x * (B (lin n β v)) (v x) / 2)
    exact sum_congr rfl fun _ _ => by rw [linL]; /-> x✝ : x✝¹ ∈ range n  ⊢ α x✝¹ * ((B g) (v x✝¹) + (∑ b ∈ range n, β b * (B (v b)) (v x✝¹)) / 2) = α x✝¹ * (B g) (v x✝¹) + (α x✝¹ * ∑ i ∈ range n, β i * (B (v i)) (v x✝¹)) / 2 -/ ring
  rw [sum_add_distrib, k, k]
  --> ⊢ (B (f + lin n α v)) (g + lin n β v) = (B f) g + ((B g) (lin n α v) + (B (lin n β v)) (lin n α v) / 2 + ((B f) (lin n β v) + (B (lin n α v)) (lin n β v) / 2))
  simp only [map_add, LinearMap.add_apply]
  --> ⊢ (B f) g + (B (lin n α v)) g + ((B f) (lin n β v) + (B (lin n α v)) (lin n β v)) = …
  rw [hB g, hB (lin n β v)]; /-> ⊢ … = (B f) g + ((B (lin n α v)) g + (B (lin n α v)) (lin n β v) / 2 + …) -/ ring

theorem gram_on (B : BF V) (hB : ∀ f g, B f g = B g f) (D E : ℕ → V) (L : ℕ → ℕ → ℝ)
    (hL : ∀ j i, L j i = (B (D i) (D j) - ∑ k ∈ range j, L k j * L k i) / √(B (D j) (D j) - ∑ k ∈ range j, L k j * L k j))
    (hE : ∀ j, E j = (1 / L j j) • (D j - lin j (fun k => L k j) E)) (hp : ∀ j < n, 0 < L j j) :
    ∀ i < n, ∀ j < n, B (E i) (E j) = if i = j then 1 else 0 := by
  have e : ∀ f j, B f (E j) = (B f (D j) - ∑ k ∈ range j, L k j * B f (E k)) / L j j := fun f j => by
    --> f : V;  j : ℕ  ⊢ (B f) (E j) = ((B f) (D j) - ∑ k ∈ range j, L k j * (B f) (E k)) / L j j
    rw [hE j, map_smul, map_sub, linR, smul_eq_mul]; /-> ⊢ 1 / L j j * ((B f) (D j) - ∑ i ∈ range j, L i j * (B f) (E i)) = … -/ ring
  suffices (∀ j < n, ∀ i, B (D i) (E j) = L j i) ∧ ∀ i < n, ∀ j < n, B (E i) (E j) = if i = j then 1 else 0 from this.2
  induction n with
  --> hp : ∀ j < 0, 0 < L j j
  --> ⊢ (∀ j < 0, ∀ (i : ℕ), (B (D i)) (E j) = L j i) ∧ ∀ i < 0, ∀ j < 0, (B (E i)) (E j) = if i = j then 1 else 0
  | zero => simp
  | succ n ih =>
    --> ih : (∀ j < n, 0 < L j j) → (∀ j < n, ∀ (i : ℕ), (B (D i)) (E j) = L j i) ∧ ∀ i < n, ∀ j < n, (B (E i)) (E j) = if i = j then 1 else 0
    --> hp : ∀ j < n + 1, 0 < L j j
    --> ⊢ (∀ j < n + 1, ∀ (i : ℕ), (B (D i)) (E j) = L j i) ∧ ∀ i < n + 1, ∀ j < n + 1, …
    obtain ⟨a, b⟩ := ih fun j hj => hp j (by omega)
    --> a : ∀ j < n, ∀ (i : ℕ), (B (D i)) (E j) = L j i
    --> b : ∀ i < n, ∀ j < n, (B (E i)) (E j) = if i = j then 1 else 0
    have h1 : ∀ i, B (D i) (E n) = L n i := fun i => by
      --> i : ℕ  ⊢ (B (D i)) (E n) = L n i
      rw [e, hL n i, hL n n, Real.div_sqrt]
      --> ⊢ ((B (D i)) (D n) - ∑ k ∈ range n, L k n * (B (D i)) (E k)) / √((B (D n)) (D n) - ∑ k ∈ range n, L k n * L k n) = ((B (D i)) (D n) - ∑ k ∈ range n, L k n * L k i) / √((B (D n)) (D n) - ∑ k ∈ range n, L k n * L k n)
      congr 2
      --> ⊢ ∑ k ∈ range n, L k n * (B (D i)) (E k) = ∑ k ∈ range n, L k n * L k i
      exact sum_congr rfl fun k hk => by rw [a k (mem_range.1 hk)]
    have h2 : ∀ i < n, B (E i) (E n) = 0 := fun i hi => by
      --> i : ℕ;  hi : i < n  ⊢ (B (E i)) (E n) = 0
      rw [e, sum_congr rfl fun k hk => by rw [b i hi k (mem_range.1 hk)], hB, a i hi]
      --> ⊢ (L i n - ∑ k ∈ range n, L k n * if i = k then 1 else 0) / L n n = 0
      simp [hi]
    have h3 : B (E n) (E n) = 1 := by
      rw [e, sum_eq_zero fun k hk => by rw [hB, h2 k (mem_range.1 hk), mul_zero], hB, h1, sub_zero]
      --> ⊢ L n n / L n n = 1
      exact div_self (hp n (by omega)).ne'
    simp only [Nat.forall_lt_succ_right]
    --> ⊢ ((∀ m < n, ∀ (i : ℕ), (B (D i)) (E m) = L m i) ∧ ∀ (i : ℕ), (B (D i)) (E n) = L n i) ∧ (∀ m < n, (∀ m_1 < n, (B (E m)) (E m_1) = if m = m_1 then 1 else 0) ∧ (B (E m)) (E n) = if m = n then 1 else 0) ∧ (∀ m < n, (B (E n)) (E m) = if n = m then 1 else 0) ∧ (B (E n)) (E n) = if True then 1 else 0
    exact ⟨⟨a, h1⟩, fun i hi => ⟨b i hi, by rw [h2 i hi, if_neg hi.ne]⟩, fun i hi => by rw [hB, h2 i hi, if_neg hi.ne'], by simp [h3]⟩
end

theorem tri_succ (a : ℕ) : tri (a + 1) = tri a + (a + 1) := by
  have : (a + 1) * (a + 1 + 1) = a * (a + 1) + 2 * (a + 1) := by ring
  simp only [tri]; omega

theorem tri_mono : StrictMono tri := strictMono_nat_of_lt_succ fun a => by rw [tri_succ]; omega

theorem pa_tri {a b : ℕ} (h : b ≤ a) : pa (tri a + b) = a := by
  have : ∀ k, tri (k + 1) ≤ tri a + b ↔ k ∈ range a := fun k => by
    --> k : ℕ  ⊢ tri (k + 1) ≤ tri a + b ↔ k ∈ range a
    have h1 := tri_mono.le_iff_le (a := k + 1) (b := a)
    --> h1 : tri (k + 1) ≤ tri a ↔ k + 1 ≤ a
    have h2 := tri_mono.le_iff_le (a := a + 1) (b := k + 1)
    --> h2 : tri (a + 1) ≤ tri (k + 1) ↔ a + 1 ≤ k + 1
    have := tri_succ a
    --> this : tri (a + 1) = tri a + (a + 1)
    rw [mem_range]; /-> ⊢ tri (k + 1) ≤ tri a + b ↔ k < a -/ omega
  have l : a ≤ tri a := tri_mono.le_apply
  simp only [pa, this, sum_ite_mem]
  --> ⊢ ∑ i ∈ range (tri a + b) ∩ range a, 1 = a
  simp; /-> ⊢ a ≤ tri a + b -/ omega

theorem pb_tri {a b : ℕ} (h : b ≤ a) : pb (tri a + b) = b := by simp [pb, pa_tri h]

theorem pix_eq {α : Type} (F : ℕ → ℕ → α) (h : ∀ i j, F i j = F j i) (i j : ℕ) : F (pa (pix i j)) (pb (pix i j)) = F i j := by
  unfold pix; split_ifs with l
  --> l : j ≤ i  ⊢ F (pa (tri i + j)) (pb (tri i + j)) = F i j
  · rw [pa_tri l, pb_tri l]
  --> l : ¬j ≤ i  ⊢ F (pa (tri j + i)) (pb (tri j + i)) = F i j
  · rw [pa_tri (by omega), pb_tri (by omega), h]

theorem pab_lt {d p : ℕ} (h : p < tri d) : pa p < d ∧ pb p < d := by
  induction d with
  | zero => simp [tri] at h
  | succ d ih =>
    by_cases l : p < tri d
    · have := ih l; omega
    · obtain ⟨b, rfl⟩ := Nat.exists_eq_add_of_le (not_lt.1 l)
      rw [tri_succ] at h
      rw [pa_tri (by omega), pb_tri (by omega)]; omega

theorem sum_prs (d : ℕ) (F : ℕ → ℕ → ℝ) :
    ∑ a ∈ range d, ∑ b ∈ range d, F a b = ∑ p ∈ range (tri d), hw p * (F (pa p) (pb p) + F (pb p) (pa p)) := by
  induction d with
  --> ⊢ ∑ a ∈ range 0, ∑ b ∈ range 0, F a b = ∑ p ∈ range (tri 0), hw p * (F (pa p) (pb p) + F (pb p) (pa p))
  | zero => simp [tri]
  | succ d ih =>
    --> ih : ∑ a ∈ range d, ∑ b ∈ range d, F a b = ∑ p ∈ range (tri d), hw p * (F (pa p) (pb p) + F (pb p) (pa p))
    --> ⊢ ∑ a ∈ range (d + 1), ∑ b ∈ range (d + 1), F a b = ∑ p ∈ range (tri (d + 1)), …
    rw [tri_succ, sum_range_add _ (tri d), ← ih]
    --> ⊢ … = ∑ a ∈ range d, ∑ b ∈ range d, F a b + ∑ x ∈ range (d + 1), hw (tri d + x) * (F (pa (tri d + x)) (pb (tri d + x)) + F (pb (tri d + x)) (pa (tri d + x)))
    have : ∑ b ∈ range d, hw (tri d + b) * (F (pa (tri d + b)) (pb (tri d + b)) + F (pb (tri d + b)) (pa (tri d + b))) =
        ∑ b ∈ range d, (F d b + F b d) := sum_congr rfl fun b hb => by
      --> b : ℕ;  hb : b ∈ range d
      --> ⊢ hw (tri d + b) * (F (pa (tri d + b)) (pb (tri d + b)) + F (pb (tri d + b)) (pa (tri d + b))) = F d b + F b d
      have l := mem_range.1 hb
      --> l : b < d
      simp [hw, pa_tri l.le, pb_tri l.le, l.ne']
    simp only [sum_range_succ, this, sum_add_distrib]
    --> ⊢ ∑ x ∈ range d, ∑ b ∈ range d, F x b + ∑ b ∈ range d, F d b + (∑ x ∈ range d, F x d + F d d) = ∑ x ∈ range d, ∑ b ∈ range d, F x b + (∑ b ∈ range d, F d b + ∑ x ∈ range d, F x d + hw (tri d + d) * (F (pa (tri d + d)) (pb (tri d + d)) + F (pb (tri d + d)) (pa (tri d + d))))
    simp only [hw, pa_tri le_rfl, pb_tri le_rfl, if_true]; /-> ⊢ … = ∑ x ∈ range d, ∑ b ∈ range d, F x b + (… + 0.5 * (F d d + F d d)) -/ ring

theorem sum_blk (m n : ℕ) (F : ℕ → ℝ) : ∑ k ∈ range (m * n), F k = ∑ q ∈ range n, ∑ s ∈ range m, F (m * q + s) := by
  induction n with
  | zero => simp
  | succ n ih => rw [Nat.mul_succ, sum_range_add, ih, sum_range_succ]

theorem sym_tab {A F : ℕ → ℕ → ℝ} (hs : ∀ i j, F i j = F j i) (h : ∀ i j, j ≤ i → A i j = F i j) (i j : ℕ) :
    (if j ≤ i then A i j else A j i) = F i j := by
  split_ifs with l
  --> l : j ≤ i  ⊢ A i j = F i j
  · exact h i j l
  --> l : ¬j ≤ i  ⊢ A j i = F i j
  · rw [h j i (by omega), hs]

theorem NZ_pos (a : ℕ) : 0 < NZ a := by unfold NZ; split_ifs <;> norm_num
theorem TT_pos (a : ℕ) : 0 < TT a := by unfold TT; /-> ⊢ 0 < if a < 3 then if 0 < Numerics.TD a then Numerics.TD a else 1 else 625e-4 -/ split_ifs <;> first | assumption | norm_num
theorem ZT_pos (a : ℕ) : 0 < ZT a := by have := NZ_pos a; have := TT_pos a; unfold ZT; /-> this✝ : 0 < NZ a;  this : 0 < TT a  ⊢ 0 < NZ a * (1 + TT a) -/ positivity

end BB
end
end

-- Module BMany
section
noncomputable section
namespace BB
open QM Finset

section
variable {V : Type} [AddCommGroup V] [Module ℝ V] {n : ℕ}

theorem cnt_cons (F : Multiset ℕ → V) (i j : ℕ) (m : Multiset ℕ) :
    ((i ::ₘ m).count j : ℝ) • F ((i ::ₘ m).erase j) = (if j = i then F m else 0) + (m.count j : ℝ) • F (i ::ₘ m.erase j) := by
  by_cases h : j = i
  --> h : j = i
  · subst h
    --> ⊢ ↑(Multiset.count j (j ::ₘ m)) • F ((j ::ₘ m).erase j) = (if j = j then F m else 0) + ↑(Multiset.count j m) • F (j ::ₘ m.erase j)
    by_cases k : j ∈ m
    --> k : j ∈ m
    · simp [Multiset.cons_erase k, add_smul, add_comm]
    --> k : j ∉ m
    · simp [k]
  --> h : ¬j = i
  · simp [h, Multiset.erase_cons_tail _ (Ne.symm h)]

def cr (n : ℕ) (φ : ℕ → Multiset ℕ → V) (M : Multiset ℕ) : V := ∑ j ∈ range n, (M.count j : ℝ) • φ j (M.erase j)

theorem cr_adj (N : ℕ) (Q : Multiset ℕ → V →ₗ[ℝ] ℝ) (φ : ℕ → Multiset ℕ → V) :
    SS n (N + 1) (fun M => Q M (cr n φ M)) = (N + 1) * SS n N fun m => ∑ j ∈ range n, Q (j ::ₘ m) (φ j m) := by
  simp only [cr, map_sum, map_smul, smul_eq_mul, SS_sum, mul_sum]
  --> ⊢ (∑ a ∈ range n, SS n (N + 1) fun m => ↑(Multiset.count a m) * (Q m) (φ a (m.erase a))) = ∑ i ∈ range n, (↑N + 1) * SS n N fun m => (Q (i ::ₘ m)) (φ i m)
  refine sum_congr rfl fun j hj => ?_
  --> j : ℕ;  hj : j ∈ range n
  --> ⊢ (SS n (N + 1) fun m => ↑(Multiset.count j m) * (Q m) (φ j (m.erase j))) = (↑N + 1) * SS n N fun m => (Q (j ::ₘ m)) (φ j m)
  rw [SS_count (mem_range.1 hj)]; /-> ⊢ ((↑N + 1) * SS n N fun m => (Q (j ::ₘ m)) (φ j ((j ::ₘ m).erase j))) = … -/ simp only [Multiset.erase_cons_head]

theorem cr_cons (φ : ℕ → Multiset ℕ → V) {i : ℕ} (hi : i ∈ range n) (m : Multiset ℕ) :
    cr n φ (i ::ₘ m) = φ i m + cr n (fun j μ => φ j (i ::ₘ μ)) m := by
  rw [cr, sum_congr rfl fun j _ => cnt_cons (φ j) i j m, sum_add_distrib, sum_ite_eq', if_pos hi]; /-> ⊢ φ i m + ∑ x ∈ range n, ↑(Multiset.count x m) • φ x (i ::ₘ m.erase x) = … -/ rfl

theorem resid (C : BF V) (cs : ∀ f g, C f g = C g f) (cp : ∀ f, 0 ≤ C f f) (n3 : 3 ≤ n) (v : Multiset ℕ → ℝ) (r : ℕ → ℕ → V)
    (L : Multiset ℕ → V →ₗ[ℝ] ℝ) (t : Multiset ℕ → ℝ) {k : ℝ} (hk : 0 ≤ k) (H : ∀ M ρ, 0 ≤ L M ρ + t M + k * C ρ ρ)
    (φ : ℕ → Multiset ℕ → V) (hφ : ∀ j m, φ j m = lin 3 (fun c => v (c ::ₘ c ::ₘ m)) fun c => r c j) :
    0 ≤ 18 * SS n 17 (fun m => ∑ j ∈ range n, L (j ::ₘ m) (φ j m)) + SS n 18 t + k * (18 * SS n 17 (fun m => ∑ j ∈ range n, C (φ j m) (φ j m)) +
      306 * SS n 18 fun M => ∑ c ∈ range 3, C (lin n (fun i => v (i ::ₘ M)) (r c)) (lin n (fun i => v (i ::ₘ M)) (r c))) := by
  have h0 : 0 ≤ SS n 18 fun M => L M (cr n φ M) + t M + k * C (cr n φ M) (cr n φ M) := sum_nonneg fun _ _ => H _ _
  rw [SS_add, SS_add, SS_mul, cr_adj 17 L, cr_adj 17 fun M => C (cr n φ M)] at h0
  --> h0 : 0 ≤ ((↑17 + 1) * SS n 17 fun m => ∑ j ∈ range n, (L (j ::ₘ m)) (φ j m)) + SS n 18 t + k * ((↑17 + 1) * SS n 17 fun m => ∑ j ∈ range n, (C (cr n φ (j ::ₘ m))) (φ j m))
  have h1 : SS n 17 (fun m => ∑ i ∈ range n, C (cr n φ (i ::ₘ m)) (φ i m)) = SS n 17 (fun m => ∑ j ∈ range n, C (φ j m) (φ j m)) +
      17 * SS n 16 fun μ => ∑ i ∈ range n, ∑ j ∈ range n, C (φ i (j ::ₘ μ)) (φ j (i ::ₘ μ)) := by
    rw [SS_sum, SS_sum, SS_sum, mul_sum, ← sum_add_distrib]
    --> ⊢ (∑ a ∈ range n, SS n 17 fun m => (C (cr n φ (a ::ₘ m))) (φ a m)) = ∑ x ∈ range n, ((SS n 17 fun m => (C (φ x m)) (φ x m)) + 17 * SS n 16 fun μ => ∑ j ∈ range n, (C (φ x (j ::ₘ μ))) (φ j (x ::ₘ μ)))
    refine sum_congr rfl fun i hi => ?_
    --> i : ℕ;  hi : i ∈ range n
    --> ⊢ (SS n 17 fun m => (C (cr n φ (i ::ₘ m))) (φ i m)) = (SS n 17 fun m => (C (φ i m)) (φ i m)) + 17 * SS n 16 fun μ => ∑ j ∈ range n, (C (φ i (j ::ₘ μ))) (φ j (i ::ₘ μ))
    simp only [cs (cr _ _ _)]
    --> ⊢ (SS n 17 fun m => (C (φ i m)) (cr n φ (i ::ₘ m))) = …
    simp only [cr_cons φ hi, map_add]
    --> ⊢ (SS n 17 fun m => (C (φ i m)) (φ i m) + (C (φ i m)) (cr n (fun j μ => φ j (i ::ₘ μ)) m)) = …
    rw [SS_add, cr_adj 16 fun m => C (φ i m)]; /-> ⊢ (… + (↑16 + 1) * SS n 16 fun m => ∑ j ∈ range n, (C (φ i (j ::ₘ m))) (φ j (i ::ₘ m))) = (SS n 17 fun m => (C (φ i m)) (φ i m)) + … -/ norm_num
  have h2 : (SS n 16 fun μ => ∑ i ∈ range n, ∑ j ∈ range n, C (φ i (j ::ₘ μ)) (φ j (i ::ₘ μ))) ≤
      SS n 18 fun M => ∑ c ∈ range 3, C (lin n (fun i => v (i ::ₘ M)) (r c)) (lin n (fun i => v (i ::ₘ M)) (r c)) := by
    rw [SS_succ (N := 17), SS_succ (N := 16)]
    --> ⊢ … ≤ SS n 16 fun m => ∑ i ∈ range n, ∑ i_1 ∈ range n, ∑ c ∈ range 3, (C (lin n (fun i_2 => v (i_2 ::ₘ i_1 ::ₘ i ::ₘ m)) (r c))) (lin n (fun i_2 => v (i_2 ::ₘ i_1 ::ₘ i ::ₘ m)) (r c))
    refine SS_mono fun μ _ _ => ?_
    --> μ : Multiset ℕ;  x✝¹ : μ.card = 16;  x✝ : ∀ i ∈ μ, i < n
    --> ⊢ … ≤ ∑ i ∈ range n, ∑ i_1 ∈ range n, ∑ c ∈ range 3, (C (lin n (fun i_2 => v (i_2 ::ₘ i_1 ::ₘ i ::ₘ μ)) (r c))) (lin n (fun i_2 => v (i_2 ::ₘ i_1 ::ₘ i ::ₘ μ)) (r c))
    let A := fun c b => lin n (fun i => v (i ::ₘ b ::ₘ b ::ₘ μ)) (r c)
    have sw : ∀ c j : ℕ, c ::ₘ c ::ₘ j ::ₘ μ = j ::ₘ c ::ₘ c ::ₘ μ := fun c j => by rw [Multiset.cons_swap c j, Multiset.cons_swap c j]
    have ea : ∀ c b, C (A c b) (A b c) = ∑ i ∈ range n, ∑ j ∈ range n, v (i ::ₘ b ::ₘ b ::ₘ μ) * C (r c i) (r b j) * v (j ::ₘ c ::ₘ c ::ₘ μ) :=
      fun c b => by
        --> c b : ℕ
        --> ⊢ (C (A c b)) (A b c) = ∑ i ∈ range n, ∑ j ∈ range n, v (i ::ₘ b ::ₘ b ::ₘ μ) * (C (r c i)) (r b j) * v (j ::ₘ c ::ₘ c ::ₘ μ)
        simp only [A]; rw [linL]; simp only [linR, mul_sum]; /-> ⊢ ∑ x ∈ range n, ∑ i ∈ range n, v (x ::ₘ b ::ₘ b ::ₘ μ) * (v (i ::ₘ c ::ₘ c ::ₘ μ) * (C (r c x)) (r b i)) = … -/ exact sum_congr rfl fun _ _ => sum_congr rfl fun _ _ => by ring
    have am : ∀ f g, 2 * C f g ≤ C f f + C g g := fun f g => by
      --> f g : V  ⊢ 2 * (C f) g ≤ (C f) f + (C g) g
      have := cp (f - g); simp only [map_sub, LinearMap.sub_apply, cs g f] at this; /-> this : 0 ≤ (C f) f - (C f) g - ((C f) g - (C g) g) -/ linarith
    calc _ = ∑ b ∈ range 3, ∑ c ∈ range 3, C (A c b) (A b c) := by
          simp only [ea, sum_range_succ, sum_range_zero, zero_add, ← sum_add_distrib]
          refine sum_congr rfl fun i _ => sum_congr rfl fun j _ => ?_
          --> i : ℕ;  x✝¹ : i ∈ range n;  j : ℕ;  x✝ : j ∈ range n  ⊢ (long)
          simp only [hφ, sw _ i, sw _ j]
          rw [linR]; simp only [linL, sum_range_succ, sum_range_zero]; ring
      _ ≤ ∑ b ∈ range 3, ∑ c ∈ range 3, C (A c b) (A c b) := by
          have := fun c b => am (A c b) (A b c)
          --> this : ∀ (c b : ℕ), 2 * (C (A c b)) (A b c) ≤ (C (A c b)) (A c b) + (C (A b c)) (A b c)
          simp only [sum_range_succ, sum_range_zero]
          linarith [this 0 1, this 1 0, this 0 2, this 2 0, this 1 2, this 2 1]
      _ ≤ ∑ b ∈ range n, ∑ c ∈ range 3, C (A c b) (A c b) := sum_le_sum_of_subset_of_nonneg (range_mono n3) fun _ _ _ => sum_nonneg fun _ _ => cp _
      _ ≤ _ := sum_le_sum fun b hb => single_le_sum (f := fun j => ∑ c ∈ range 3, C (lin n (fun i => v (i ::ₘ j ::ₘ b ::ₘ μ)) (r c))
          (lin n (fun i => v (i ::ₘ j ::ₘ b ::ₘ μ)) (r c))) (fun _ _ => sum_nonneg fun _ _ => cp _) hb
  rw [h1] at h0; push_cast at h0
  --> h0 : 0 ≤ ((17 + 1) * …) + SS n 18 t + k * ((17 + 1) * ((SS n 17 fun m => ∑ j ∈ range n, (C (φ j m)) (φ j m)) + 17 * SS n 16 fun μ => ∑ i ∈ range n, ∑ j ∈ range n, (C (φ i (j ::ₘ μ))) (φ j (i ::ₘ μ))))
  linarith [mul_le_mul_of_nonneg_left h2 hk]

def Op (v : Multiset ℕ → ℝ) (a b : ℕ) (m : Multiset ℕ) : ℝ := m.count a * v (b ::ₘ m.erase a)

theorem Op_self (v a m) : Op v a a m = m.count a * v m := by
  by_cases k : a ∈ m
  --> k : a ∈ m
  · simp [Op, Multiset.cons_erase k]
  --> k : a ∉ m
  · simp [Op, k]

theorem Op_adj (v : Multiset ℕ → ℝ) {a : ℕ} (ha : a < n) (b : ℕ) (F : Multiset ℕ → ℝ) :
    SS n 19 (fun m => Op v a b m * F m) = 19 * SS n 18 fun m => v (b ::ₘ m) * F (a ::ₘ m) := by
  simp only [Op, mul_assoc]; rw [SS_count ha 18]; /-> ⊢ ((↑18 + 1) * SS n 18 fun m => v (b ::ₘ (a ::ₘ m).erase a) * F (a ::ₘ m)) = … -/ norm_num

theorem Op_two (v : Multiset ℕ → ℝ) {a c : ℕ} (ha : a < n) (hc : c < n) (b e : ℕ) :
    SS n 19 (fun m => Op v a b m * Op v c e m) = 19 * (if c = a then SS n 18 fun m => v (b ::ₘ m) * v (e ::ₘ m) else 0) +
      342 * SS n 17 fun m => v (b ::ₘ c ::ₘ m) * v (e ::ₘ a ::ₘ m) := by
  have : ∀ m : Multiset ℕ, v (b ::ₘ m) * Op v c e (a ::ₘ m) = (if c = a then 1 else 0) * (v (b ::ₘ m) * v (e ::ₘ m)) +
      m.count c * (v (b ::ₘ m) * v (e ::ₘ a ::ₘ m.erase c)) := fun m => by
    --> m : Multiset ℕ
    --> ⊢ v (b ::ₘ m) * Op v c e (a ::ₘ m) = (if c = a then 1 else 0) * (v (b ::ₘ m) * v (e ::ₘ m)) + ↑(Multiset.count c m) * (v (b ::ₘ m) * v (e ::ₘ a ::ₘ m.erase c))
    have := cnt_cons (fun m => v (e ::ₘ m)) a c m
    --> this : ↑(Multiset.count c (a ::ₘ m)) • v (e ::ₘ (a ::ₘ m).erase c) = (if c = a then v (e ::ₘ m) else 0) + ↑(Multiset.count c m) • v (e ::ₘ a ::ₘ m.erase c)
    simp only [smul_eq_mul] at this
    --> this : ↑(Multiset.count c (a ::ₘ m)) * v (e ::ₘ (a ::ₘ m).erase c) = (if c = a then v (e ::ₘ m) else 0) + ↑(Multiset.count c m) * v (e ::ₘ a ::ₘ m.erase c)
    rw [Op, this]; /-> ⊢ v (b ::ₘ m) * ((if c = a then v (e ::ₘ m) else 0) + ↑(Multiset.count c m) * v (e ::ₘ a ::ₘ m.erase c)) = … -/ split_ifs <;> ring
  rw [Op_adj v ha]; simp only [this]
  --> ⊢ (19 * SS n 18 fun m => (if c = a then 1 else 0) * (v (b ::ₘ m) * v (e ::ₘ m)) + ↑(Multiset.count c m) * (v (b ::ₘ m) * v (e ::ₘ a ::ₘ m.erase c))) = …
  rw [SS_add, SS_mul, SS_count hc 17]; simp only [Multiset.erase_cons_head]
  --> ⊢ 19 * (((if c = a then 1 else 0) * …) + (↑17 + 1) * …) = (19 * if c = a then SS n 18 fun m => v (b ::ₘ m) * v (e ::ₘ m) else 0) + 342 * SS n 17 fun m => v (b ::ₘ c ::ₘ m) * v (e ::ₘ a ::ₘ m)
  split_ifs <;> push_cast <;> ring

theorem SS_qf (N d : ℕ) (K : ℕ → ℕ → ℝ) (x : ℕ → Multiset ℕ → ℝ) :
    SS n N (fun m => qf d K fun i => x i m) = ∑ b ∈ range d, ∑ e ∈ range d, K b e * SS n N fun m => x b m * x e m := by
  simp only [qf, SS_sum, ← SS_mul]
  --> ⊢ (∑ x_1 ∈ range d, ∑ a ∈ range d, SS n N fun m => x x_1 m * K x_1 a * x a m) = ∑ x_1 ∈ range d, ∑ x_2 ∈ range d, SS n N fun m => K x_1 x_2 * (x x_1 m * x x_2 m)
  exact sum_congr rfl fun _ _ => sum_congr rfl fun _ _ => congrArg _ (funext fun _ => by ring)

theorem many_body {d : ℕ} (hd : d ≤ n) (v : Multiset ℕ → ℝ) (Z : ℕ → ℕ → ℕ → ℕ → ℝ) (lf : ℕ → ℕ → ℝ) (c0 : ℝ) (H K : ℕ → ℕ → ℝ)
    (hZ : ∀ m, 0 ≤ ∑ a ∈ range d, ∑ b ∈ range d, ∑ c ∈ range d, ∑ e ∈ range d, Z a b c e * (Op v a b m * Op v c e m) -
      ∑ a ∈ range d, ∑ b ∈ range d, lf a b * (Op v a b m * v m) + c0 * v m ^ 2)
    (hK : ∀ b e, K b e = H b e - ∑ a ∈ range d, Z a b a e + lf b e) (pK : ∀ x, 0 ≤ qf d K x) :
    SS n 17 (fun m => ∑ b ∈ range d, ∑ c ∈ range d, ∑ a ∈ range d, ∑ e ∈ range d,
      (19 * (if c = a then K b e else 0) - 342 * Z a b c e) * (v (b ::ₘ c ::ₘ m) * v (e ::ₘ a ::ₘ m))) ≤
      19 * SS n 18 (fun m => qf d H fun i => v (i ::ₘ m)) + c0 * SS n 19 fun m => v m ^ 2 := by
  have lt : ∀ {a}, a ∈ range d → a < n := fun h => (mem_range.1 h).trans_le hd
  have h0 : 0 ≤ SS n 19 fun m => ∑ a ∈ range d, ∑ b ∈ range d, ∑ c ∈ range d, ∑ e ∈ range d, Z a b c e * (Op v a b m * Op v c e m) -
      ∑ a ∈ range d, ∑ b ∈ range d, lf a b * (Op v a b m * v m) + c0 * v m ^ 2 := sum_nonneg fun _ _ => hZ _
  simp only [SS_add, SS_sub, SS_sum, SS_mul] at h0
  --> h0 : 0 ≤ ((∑ x ∈ range d, ∑ x_1 ∈ range d, ∑ x_2 ∈ range d, ∑ x_3 ∈ range d, Z x x_1 x_2 x_3 * SS n 19 fun m => Op v x x_1 m * Op v x_2 x_3 m) - ∑ x ∈ range d, ∑ x_1 ∈ range d, lf x x_1 * SS n 19 fun m => Op v x x_1 m * v m) + c0 * SS n 19 fun m => v m ^ 2
  have h1 : SS n 17 (fun m => ∑ c ∈ range d, qf d K fun i => v (i ::ₘ c ::ₘ m)) ≤ SS n 18 fun m => qf d K fun i => v (i ::ₘ m) := by
    rw [SS_succ (N := 17)]; /-> ⊢ … ≤ SS n 17 fun m => ∑ i ∈ range n, qf d K fun i_1 => v (i_1 ::ₘ i ::ₘ m) -/ exact SS_mono fun m _ _ => sum_le_sum_of_subset_of_nonneg (range_mono hd) fun _ _ _ => pK _
  obtain ⟨D, hD⟩ : ∃ D : ℕ → ℕ → ℝ, ∀ b e, SS n 18 (fun m => v (b ::ₘ m) * v (e ::ₘ m)) = D b e := ⟨_, fun _ _ => rfl⟩
  obtain ⟨G, hG⟩ : ∃ G : ℕ → ℕ → ℕ → ℕ → ℝ, ∀ b c e a, SS n 17 (fun m => v (b ::ₘ c ::ₘ m) * v (e ::ₘ a ::ₘ m)) = G b c e a := ⟨_, fun _ _ _ _ => rfl⟩
  simp only [SS_sum, SS_qf, SS_mul, hD, hG] at h1 ⊢
  --> h1 : ∑ x ∈ range d, ∑ x_1 ∈ range d, ∑ x_2 ∈ range d, K x_1 x_2 * G x_1 x x_2 x ≤ ∑ x ∈ range d, ∑ x_1 ∈ range d, K x x_1 * D x x_1
  --> ⊢ ∑ x ∈ range d, ∑ x_1 ∈ range d, ∑ x_2 ∈ range d, ∑ x_3 ∈ range d, ((19 * if x_1 = x_2 then K x x_3 else 0) - 342 * Z x_2 x x_1 x_3) * G x x_1 x_3 x_2 ≤ 19 * ∑ x ∈ range d, ∑ x_1 ∈ range d, H x x_1 * D x x_1 + c0 * SS n 19 fun m => v m ^ 2
  have e1 : ∑ a ∈ range d, ∑ b ∈ range d, ∑ c ∈ range d, ∑ e ∈ range d, Z a b c e * SS n 19 (fun m => Op v a b m * Op v c e m) =
      19 * ∑ a ∈ range d, ∑ b ∈ range d, ∑ e ∈ range d, Z a b a e * D b e + 342 * ∑ a ∈ range d, ∑ b ∈ range d, ∑ c ∈ range d, ∑ e ∈ range d, Z a b c e * G b c e a := by
    rw [mul_sum, mul_sum, ← sum_add_distrib]; refine sum_congr rfl fun a ha => ?_
    --> a : ℕ;  ha : a ∈ range d  ⊢ (∑ b ∈ range d, …) = 19 * … + 342 * …
    rw [mul_sum, mul_sum, ← sum_add_distrib]; refine sum_congr rfl fun b _ => ?_
    --> b : ℕ;  x✝ : b ∈ range d  ⊢ (∑ c ∈ range d, …) = 19 * ∑ e ∈ range d, Z a b a e * D b e + 342 * …
    rw [sum_comm, sum_comm (f := fun c e => Z a b c e * G b c e a), mul_sum, mul_sum, ← sum_add_distrib]; refine sum_congr rfl fun e _ => ?_
    --> e : ℕ;  x✝ : e ∈ range d
    --> ⊢ (∑ x ∈ range d, Z a b x e * SS n 19 fun m => Op v a b m * Op v x e m) = 19 * (Z a b a e * D b e) + 342 * ∑ x ∈ range d, Z a b x e * G b x e a
    rw [sum_congr rfl fun c hc => by rw [Op_two v (lt ha) (lt hc)]]
    --> ⊢ ∑ c ∈ range d, Z a b c e * ((19 * if c = a then SS n 18 fun m => v (b ::ₘ m) * v (e ::ₘ m) else 0) + 342 * SS n 17 fun m => v (b ::ₘ c ::ₘ m) * v (e ::ₘ a ::ₘ m)) = …
    simp only [hD, hG, mul_add, sum_add_distrib, mul_ite, mul_zero, sum_ite_eq', ha, if_true, mul_sum, mul_left_comm (Z _ _ _ _)]
  have e2 : ∑ a ∈ range d, ∑ b ∈ range d, lf a b * SS n 19 (fun m => Op v a b m * v m) = 19 * ∑ a ∈ range d, ∑ b ∈ range d, lf a b * D a b := by
    simp only [mul_sum]; exact sum_congr rfl fun a ha => sum_congr rfl fun b _ => by
      --> a : ℕ;  ha : a ∈ range d;  b : ℕ;  x✝ : b ∈ range d
      --> ⊢ (lf a b * SS n 19 fun m => Op v a b m * v m) = 19 * (lf a b * D a b)
      have : SS n 18 (fun m => v (b ::ₘ m) * v (a ::ₘ m)) = D a b := by rw [← hD]; /-> ⊢ (SS n 18 fun m => v (b ::ₘ m) * v (a ::ₘ m)) = SS n 18 fun m => v (a ::ₘ m) * v (b ::ₘ m) -/ exact congrArg _ (funext fun _ => mul_comm _ _)
      rw [Op_adj v (lt ha), this]; /-> ⊢ lf a b * (19 * D a b) = 19 * (lf a b * D a b) -/ ring
  have ro : ∀ F : ℕ → ℕ → ℕ → ℝ, ∑ a ∈ range d, ∑ b ∈ range d, ∑ c ∈ range d, F a b c = ∑ b ∈ range d, ∑ c ∈ range d, ∑ a ∈ range d, F a b c :=
    fun F => sum_comm.trans (sum_congr rfl fun _ _ => sum_comm)
  have e3 : ∑ b ∈ range d, ∑ e ∈ range d, K b e * D b e = ∑ b ∈ range d, ∑ e ∈ range d, H b e * D b e -
      ∑ a ∈ range d, ∑ b ∈ range d, ∑ e ∈ range d, Z a b a e * D b e + ∑ a ∈ range d, ∑ b ∈ range d, lf a b * D a b := by
    rw [ro]; /-> ⊢ … = … - ∑ b ∈ range d, ∑ c ∈ range d, ∑ a ∈ range d, Z a b a c * D b c + … -/ simp +contextual only [hK, add_mul, sub_mul, sum_add_distrib, sum_sub_distrib, sum_mul, ite_mul, zero_mul, sum_ite_eq, if_true]
  have e4 : ∑ b ∈ range d, ∑ c ∈ range d, ∑ a ∈ range d, ∑ e ∈ range d, (if c = a then K b e else 0) * G b c e a =
      ∑ c ∈ range d, ∑ b ∈ range d, ∑ e ∈ range d, K b e * G b c e c := by
    rw [sum_comm]; refine sum_congr rfl fun c hc => sum_congr rfl fun b _ => ?_
    --> c : ℕ;  hc : c ∈ range d;  b : ℕ;  x✝ : b ∈ range d
    --> ⊢ ∑ a ∈ range d, ∑ e ∈ range d, (if c = a then K b e else 0) * G b c e a = ∑ e ∈ range d, K b e * G b c e c
    rw [sum_comm]; /-> ⊢ ∑ y ∈ range d, ∑ x ∈ range d, (if c = x then K b y else 0) * G b c y x = ∑ e ∈ range d, K b e * G b c e c -/ simp only [ite_mul, zero_mul, sum_ite_eq, hc, if_true]
  have e5 := ro fun a b c => ∑ e ∈ range d, Z a b c e * G b c e a
  --> e5 : ∑ a ∈ range d, ∑ b ∈ range d, ∑ c ∈ range d, ∑ e ∈ range d, Z a b c e * G b c e a = ∑ b ∈ range d, ∑ c ∈ range d, ∑ a ∈ range d, ∑ e ∈ range d, Z a b c e * G b c e a
  simp only [sub_mul, mul_assoc, sum_sub_distrib, ← mul_sum]
  --> ⊢ 19 * ∑ i ∈ range d, ∑ i_1 ∈ range d, ∑ i_2 ∈ range d, ∑ i_3 ∈ range d, (if i_1 = i_2 then K i i_3 else 0) * G i i_1 i_3 i_2 - 342 * ∑ i ∈ range d, ∑ i_1 ∈ range d, ∑ i_2 ∈ range d, ∑ i_3 ∈ range d, Z i_2 i i_1 i_3 * G i i_1 i_3 i_2 ≤ …
  linarith

theorem pairs4 (d : ℕ) (T : ℕ → ℕ → ℕ → ℕ → ℝ) (X : ℕ → ℕ → ℝ) (s : ∀ i j, X i j = X j i) :
    open Numerics (tri pa pb hw) in
    ∑ b ∈ range d, ∑ c ∈ range d, ∑ a ∈ range d, ∑ e ∈ range d, T b c a e * (X b c * X e a) =
      qf (tri d) (fun p q => hw p * hw q * (T (pa p) (pb p) (pa q) (pb q) + T (pa p) (pb p) (pb q) (pa q) + T (pb p) (pa p) (pa q) (pb q) + T (pb p) (pa p) (pb q) (pa q)))
        fun p => X (pa p) (pb p) := by
  rw [sum_prs]; refine sum_congr rfl fun p _ => ?_
  --> p : ℕ;  x✝ : p ∈ range (Numerics.tri d)
  --> ⊢ Numerics.hw p * (∑ a ∈ range d, ∑ e ∈ range d, T (Numerics.pa p) (Numerics.pb p) a e * (X (Numerics.pa p) (Numerics.pb p) * X e a) + ∑ a ∈ range d, ∑ e ∈ range d, T (Numerics.pb p) (Numerics.pa p) a e * (X (Numerics.pb p) (Numerics.pa p) * X e a)) = ∑ j ∈ range (Numerics.tri d), (fun p => X (Numerics.pa p) (Numerics.pb p)) p * … p j * (fun p => X (Numerics.pa p) (Numerics.pb p)) j
  rw [sum_prs, sum_prs, ← sum_add_distrib, mul_sum]; refine sum_congr rfl fun q _ => ?_
  --> q : ℕ;  x✝ : q ∈ range (Numerics.tri d)  ⊢ (long)
  rw [s (Numerics.pb p), s (Numerics.pb q)]; ring

theorem psd_pull {N : ℕ} {Z : ℕ → ℕ → ℝ} (h : ∀ x, 0 ≤ qf N Z x) (hN : 0 < N) (d : ℕ) (g : ℕ → ℕ → ℕ) (o : ℕ → ℕ → ℝ) (w : ℝ) :
    0 ≤ ∑ a ∈ range d, ∑ b ∈ range d, ∑ c ∈ range d, ∑ e ∈ range d, (if g a b < N ∧ g c e < N then Z (g a b) (g c e) else 0) * (o a b * o c e) +
      ∑ a ∈ range d, ∑ b ∈ range d, (if g a b < N then Z (g a b) 0 + Z 0 (g a b) else 0) * (o a b * w) + Z 0 0 * w ^ 2 := by
  obtain ⟨y, hy⟩ : ∃ y : ℕ → ℝ, ∀ F : ℕ → ℝ, ∑ i ∈ range N, y i * F i = ∑ a ∈ range d, ∑ b ∈ range d, (if g a b < N then o a b else 0) * F (g a b) + w * F 0 :=
    ⟨fun i => (∑ a ∈ range d, ∑ b ∈ range d, if g a b = i then o a b else 0) + if 0 = i then w else 0, fun F => by
      --> F : ℕ → ℝ
      --> ⊢ ∑ i ∈ range N, (fun i => (∑ a ∈ range d, ∑ b ∈ range d, if g a b = i then o a b else 0) + if 0 = i then w else 0) i * F i = ∑ a ∈ range d, ∑ b ∈ range d, (if g a b < N then o a b else 0) * F (g a b) + w * F 0
      simp only [add_mul, sum_add_distrib]; congr 1
      --> ⊢ ∑ x ∈ range N, (∑ a ∈ range d, ∑ b ∈ range d, if g a b = x then o a b else 0) * F x = …
      · simp only [sum_mul]; rw [sum_comm]; refine sum_congr rfl fun a _ => ?_
        --> a : ℕ;  x✝ : a ∈ range d  ⊢ ∑ x ∈ range N, ∑ i ∈ range d, (if g a i = x then o a i else 0) * F x = …
        rw [sum_comm]; /-> ⊢ ∑ y ∈ range d, ∑ x ∈ range N, (if g a y = x then o a y else 0) * F x = … -/ simp only [ite_mul, zero_mul, sum_ite_eq, mem_range]
      --> ⊢ ∑ x ∈ range N, (if 0 = x then w else 0) * F x = w * F 0
      · simp only [ite_mul, zero_mul, sum_ite_eq, mem_range, hN, if_true]⟩
  have : qf N Z y = ∑ i ∈ range N, y i * ∑ j ∈ range N, y j * Z i j := by
    simp only [qf, mul_sum]; /-> ⊢ ∑ i ∈ range N, ∑ j ∈ range N, y i * Z i j * y j = ∑ x ∈ range N, ∑ i ∈ range N, y x * (y i * Z x i) -/ exact sum_congr rfl fun _ _ => sum_congr rfl fun _ _ => by ring
  refine (h y).trans_eq ?_
  --> ⊢ qf N Z y = …
  simp only [this, hy]
  --> ⊢ ∑ a ∈ range d, ∑ b ∈ range d, (if g a b < N then o a b else 0) * (∑ a_1 ∈ range d, ∑ b_1 ∈ range d, (if g a_1 b_1 < N then o a_1 b_1 else 0) * Z (g a b) (g a_1 b_1) + w * Z (g a b) 0) + w * (∑ a ∈ range d, ∑ b ∈ range d, (if g a b < N then o a b else 0) * Z 0 (g a b) + w * Z 0 0) = …
  rw [mul_add w, ← add_assoc]; congr 1; swap; /-> ⊢ w * (w * Z 0 0) = Z 0 0 * w ^ 2 -/ · ring
  simp only [mul_sum, ← sum_add_distrib]
  refine sum_congr rfl fun a _ => sum_congr rfl fun b _ => ?_
  --> a : ℕ;  x✝¹ : a ∈ range d;  b : ℕ;  x✝ : b ∈ range d
  --> ⊢ … + w * ((if g a b < N then o a b else 0) * Z 0 (g a b)) = … + …
  rw [mul_add, add_assoc]; congr 1; swap; /-> ⊢ (if g a b < N then o a b else 0) * (w * Z (g a b) 0) + … = … -/ · split_ifs <;> ring
  --> ⊢ (if g a b < N then o a b else 0) * … = …
  simp only [mul_sum]; refine sum_congr rfl fun c _ => sum_congr rfl fun e _ => ?_
  --> c : ℕ;  x✝¹ : c ∈ range d;  e : ℕ;  x✝ : e ∈ range d
  --> ⊢ (if g a b < N then o a b else 0) * ((if g c e < N then o c e else 0) * Z (g a b) (g c e)) = …
  simp only [ite_and]; /-> ⊢ … = (if g a b < N then if g c e < N then Z (g a b) (g c e) else 0 else 0) * (o a b * o c e) -/ split_ifs <;> ring

theorem num_pos (d : ℕ) (v : Multiset ℕ → ℝ) (m : Multiset ℕ) (F : ℕ → ℕ) (k : ℕ) :
    0 ≤ ∑ a ∈ range d, ∑ c ∈ range d, ((F a : ℝ) * F c) * (Op v a a m * Op v c c m) -
      ∑ a ∈ range d, ((2 * (k : ℝ) + 1) * F a) * (Op v a a m * v m) + ((k : ℝ) * (k + 1)) * v m ^ 2 := by
  obtain ⟨q, hq⟩ : ∃ q : ℕ, ∑ a ∈ range d, (F a : ℝ) * Op v a a m = q * v m :=
    ⟨∑ a ∈ range d, F a * m.count a, by push_cast; /-> ⊢ ∑ a ∈ range d, ↑(F a) * Op v a a m = (∑ x ∈ range d, ↑(F x) * ↑(Multiset.count x m)) * v m -/ simp only [Op_self, sum_mul, mul_assoc]⟩
  have a : ∑ a ∈ range d, ∑ c ∈ range d, ((F a : ℝ) * F c) * (Op v a a m * Op v c c m) = (q * v m) * (q * v m) := by
    rw [← hq, sum_mul_sum]; /-> ⊢ … = ∑ i ∈ range d, ∑ j ∈ range d, ↑(F i) * Op v i i m * (↑(F j) * Op v j j m) -/ exact sum_congr rfl fun _ _ => sum_congr rfl fun _ _ => by ring
  have b : ∑ a ∈ range d, ((2 * (k : ℝ) + 1) * F a) * (Op v a a m * v m) = (q * v m) * ((2 * k + 1) * v m) := by
    rw [← hq, sum_mul]; /-> ⊢ … = ∑ i ∈ range d, ↑(F i) * Op v i i m * ((2 * ↑k + 1) * v m) -/ exact sum_congr rfl fun _ _ => by ring
  have c : 0 ≤ ((q : ℝ) - k) * (q - k - 1) := by
    rcases le_or_gt q k with l | l
    --> l : q ≤ k
    · have : (q : ℝ) ≤ k := by exact_mod_cast l
      nlinarith only [this]
    --> l : k < q
    · have : (k : ℝ) + 1 ≤ q := by exact_mod_cast l
      nlinarith only [this]
  rw [a, b]; /-> ⊢ 0 ≤ ↑q * v m * (↑q * v m) - ↑q * v m * ((2 * ↑k + 1) * v m) + ↑k * (↑k + 1) * v m ^ 2 -/ linarith [mul_nonneg c (sq_nonneg (v m))]

theorem num_pos' (d : ℕ) (v : Multiset ℕ → ℝ) (m : Multiset ℕ) (F : ℕ → ℕ → ℕ) (k : ℕ → ℕ) (l : ℕ → ℝ) (hl : ∀ t, 0 ≤ l t) (T : ℕ) :
    0 ≤ ∑ a ∈ range d, ∑ c ∈ range d, (∑ t ∈ range T, l t * ((F t a : ℝ) * F t c)) * (Op v a a m * Op v c c m) -
      ∑ a ∈ range d, (∑ t ∈ range T, l t * ((2 * (k t : ℝ) + 1) * F t a)) * (Op v a a m * v m) + (∑ t ∈ range T, l t * ((k t : ℝ) * (k t + 1))) * v m ^ 2 := by
  induction T with
  --> ⊢ 0 ≤ ∑ a ∈ range d, ∑ c ∈ range d, (∑ t ∈ range 0, l t * (↑(F t a) * ↑(F t c))) * (Op v a a m * Op v c c m) - ∑ a ∈ range d, (∑ t ∈ range 0, l t * ((2 * ↑(k t) + 1) * ↑(F t a))) * (Op v a a m * v m) + (∑ t ∈ range 0, l t * (↑(k t) * (↑(k t) + 1))) * v m ^ 2
  | zero => simp
  | succ T ih =>
    --> ih : 0 ≤ ∑ a ∈ range d, ∑ c ∈ range d, (∑ t ∈ range T, l t * (↑(F t a) * ↑(F t c))) * (Op v a a m * Op v c c m) - ∑ a ∈ range d, (∑ t ∈ range T, l t * ((2 * ↑(k t) + 1) * ↑(F t a))) * (Op v a a m * v m) + (∑ t ∈ range T, l t * (↑(k t) * (↑(k t) + 1))) * v m ^ 2
    --> ⊢ 0 ≤ ∑ a ∈ range d, ∑ c ∈ range d, (∑ t ∈ range (T + 1), l t * (↑(F t a) * ↑(F t c))) * (Op v a a m * Op v c c m) - ∑ a ∈ range d, (∑ t ∈ range (T + 1), l t * ((2 * ↑(k t) + 1) * ↑(F t a))) * (Op v a a m * v m) + (∑ t ∈ range (T + 1), l t * (↑(k t) * (↑(k t) + 1))) * v m ^ 2
    simp only [sum_range_succ, add_mul (∑ t ∈ range T, _), sum_add_distrib, mul_assoc (l T), ← mul_sum _ _ (l T)]
    linarith [mul_nonneg (hl T) (num_pos d v m (F T) (k T))]

end

end BB
end
end

-- Module BGauss
section
/-! Integrals of Gaussians, and the fundamental solution of the Laplacian. -/
noncomputable section
namespace BB
open QM Finset Real
open Numerics (vol ferf om OQ)

def gs (a : ℝ) (A x : Space) : ℝ := exp (-a * ‖x - A‖ ^ 2)

theorem gs_pos (a : ℝ) (A x : Space) : 0 < gs a A x := exp_pos _

theorem trial_gs {a : ℝ} (ha : 0 < a) (A : Space) : Trial (gs a A) := by
  unfold gs; fun_prop (disch := positivity)

theorem diff_nsq (A : Space) : Differentiable ℝ fun x : Space => ‖x - A‖ ^ 2 :=
  (differentiable_id.sub_const A).norm_sq ℝ

@[fun_prop] theorem diff_gs (a : ℝ) (A : Space) : Differentiable ℝ (gs a A) :=
  ((diff_nsq A).const_mul _).exp

theorem nsq (x : Space) : ‖x‖ ^ 2 = x 0 ^ 2 + x 1 ^ 2 + x 2 ^ 2 := by
  rw [EuclideanSpace.real_norm_sq_eq, Fin.sum_univ_three]

theorem pd_gs (a : ℝ) (A : Space) (k : Fin 3) :
    pd (unit k) (gs a A) = fun x => -2 * a * (x k - A k) * gs a A x := by
  funext x
  have := pd_comp (v := unit k) (f := fun x : Space => ‖x - A‖ ^ 2) (x := x)
    (((hasDerivAt_id' _).const_mul (-a)).exp) (diff_nsq A x)
  unfold gs; rw [this, pd_norm_sq]; ring

theorem lap_gs (a : ℝ) (A x : Space) : lap (gs a A) x = (4 * a ^ 2 * ‖x - A‖ ^ 2 - 6 * a) * gs a A x := …  -- left out, as it's proved elsewhere

theorem ae_ne0 : ∀ᵐ x : Space, x ≠ 0 := Measure.ae_ne volume 0

def dt (x y : Space) : ℝ := x 0 * y 0 + x 1 * y 1 + x 2 * y 2

theorem radial_parts (φ φ' : ℝ → ℝ) (α : ℝ) (B : Space) {f : Space → ℝ} (h : Space → ℝ) (hf : Trial f)
    (hφ : ∀ r, 0 < r → ContDiffAt ℝ 1 φ r ∧ HasDerivAt φ (φ' r) r)
    (hs : ∀ k, Slow fun x : Space => φ ‖x‖ * (α * x k + B k)) (hh : Weight h)
    (H : ∀ x : Space, 0 < ‖x‖ → φ' ‖x‖ / ‖x‖ * (α * ‖x‖ ^ 2 + dt x B) + 3 * α * φ ‖x‖ = h x) :
    ∫ x : Space, ∑ k, φ ‖x‖ * (α * x k + B k) * pd (unit k) f x = -∫ x, h x * f x := by
  rw [integral_finsetSum _ fun k _ => ((hs k).weight.mul_rapid (by fun_prop)).integrable]
  --> ⊢ ∑ i, ∫ (a : Space), φ ‖a‖ * (α * a.ofLp i + B.ofLp i) * pd (unit i) f a = -∫ (x : Space), h x * f x
  refine by_parts_singular (g := fun k (x : Space) => φ ‖x‖ * (α * x k + B k)) unit (univ : Finset Unit)
    (fun _ x => x) (fun _ _ => ⟨by fun_prop, ae_ne0⟩) hs hh hf fun x hx => ?_
  --> x : Space;  hx : ∀ j ∈ univ, x ≠ 0
  --> ⊢ (∀ (a : Fin 3), ContDiffAt ℝ 1 (fun x => φ ‖x‖ * (α * x.ofLp a + B.ofLp a)) x) ∧ ∑ a, pd (unit a) (fun x => φ ‖x‖ * (α * x.ofLp a + B.ofLp a)) x = h x
  have h0 : x ≠ 0 := hx () (mem_univ _)
  have h1 := norm_pos_iff.2 h0
  --> h1 : 0 < ‖x‖
  have hn : ContDiffAt ℝ 1 (fun x : Space => ‖x‖) x := contDiffAt_norm ℝ h0
  have h2 : ContDiffAt ℝ 1 (fun x : Space => φ ‖x‖) x := (hφ _ h1).1.comp x hn
  refine ⟨fun k => h2.mul (by fun_prop), ?_⟩
  --> ⊢ ∑ a, pd (unit a) (fun x => φ ‖x‖ * (α * x.ofLp a + B.ofLp a)) x = h x
  have : ∀ k, pd (unit k) (fun x : Space => φ ‖x‖ * (α * x k + B k)) x =
      φ' ‖x‖ * (x k / ‖x‖) * (α * x k + B k) + φ ‖x‖ * α := by
    intro k
    --> k : Fin 3
    have h := pd_comp (v := unit k) (f := fun x : Space => x k) (x := x)
      (((hasDerivAt_id' _).const_mul α).add_const (B k)) (by fun_prop)
    --> hh : Weight h✝
    --> H : ∀ (x : Space), 0 < ‖x‖ → φ' ‖x‖ / ‖x‖ * (α * ‖x‖ ^ 2 + dt x B) + 3 * α * φ ‖x‖ = h✝ x
    --> h : pd (unit k) (fun y => α * y.ofLp k + B.ofLp k) x = α * 1 * pd (unit k) (fun x => x.ofLp k) x
    have h3 := pd_norm k h0
    --> h3 : pd (unit k) (fun y => ‖y - 0‖) x = (x.ofLp k - WithLp.ofLp 0 k) / ‖x - 0‖
    simp only [sub_zero, PiLp.zero_apply] at h3
    --> h3 : pd (unit k) (fun y => ‖y‖) x = x.ofLp k / ‖x‖
    rw [pd_mul (h2.differentiableAt one_ne_zero) (by fun_prop), h, pd_coord,
      pd_comp (f := fun x : Space => ‖x‖) (hφ _ h1).2 (hn.differentiableAt one_ne_zero), h3]; /-> ⊢ … + φ ‖x‖ * (α * 1 * if k = k then 1 else 0) = φ' ‖x‖ * (x.ofLp k / ‖x‖) * (α * x.ofLp k + B.ofLp k) + φ ‖x‖ * α -/ simp
  rw [← H x h1]; simp only [this, Fin.sum_univ_three, nsq, dt]; /-> ⊢ φ' ‖x‖ * (x.ofLp 0 / ‖x‖) * (α * x.ofLp 0 + B.ofLp 0) + φ ‖x‖ * α + (φ' ‖x‖ * (x.ofLp 1 / ‖x‖) * (α * x.ofLp 1 + B.ofLp 1) + φ ‖x‖ * α) + (φ' ‖x‖ * (x.ofLp 2 / ‖x‖) * (α * x.ofLp 2 + B.ofLp 2) + φ ‖x‖ * α) = φ' ‖x‖ / ‖x‖ * (α * (x.ofLp 0 ^ 2 + x.ofLp 1 ^ 2 + x.ofLp 2 ^ 2) + (x.ofLp 0 * B.ofLp 0 + x.ofLp 1 * B.ofLp 1 + x.ofLp 2 * B.ofLp 2)) + 3 * α * φ ‖x‖ -/ ring

def ue (ε r : ℝ) : ℝ := (√(r ^ 2 + ε ^ 2))⁻¹

theorem ue_nonneg (ε r : ℝ) : 0 ≤ ue ε r := by unfold ue; positivity

theorem ue_diff {ε : ℝ} (h : 0 < ε) (r : ℝ) : ContDiffAt ℝ 1 (ue ε) r ∧ HasDerivAt (ue ε) (-r * ue ε r ^ 3) r := by
  have h1 : 0 < r ^ 2 + ε ^ 2 := by positivity
  have h2 := sqrt_pos.2 h1
  --> h2 : 0 < √(r ^ 2 + ε ^ 2)
  refine ⟨by unfold ue; fun_prop (disch := positivity), ?_⟩
  --> ⊢ HasDerivAt (ue ε) (-r * ue ε r ^ 3) r
  refine ((((hasDerivAt_pow 2 r).add_const (ε ^ 2)).sqrt h1.ne').inv h2.ne').congr_deriv ?_
  --> ⊢ -(↑2 * r ^ (2 - 1) / (2 * √(r ^ 2 + ε ^ 2))) / √(r ^ 2 + ε ^ 2) ^ 2 = -r * ue ε r ^ 3
  unfold ue; field_simp; /-> ⊢ -(↑2 * r ^ (2 - 1)) = -(2 * r) -/ simp

theorem slow_ue {ε : ℝ} (h : 0 < ε) (c : Space) : Slow fun x : Space => ue ε ‖x - c‖ := by
  refine Slow.of_bounded (by unfold ue; fun_prop) ε⁻¹ fun x => ?_
  --> x : Space  ⊢ |ue ε ‖x - c‖| ≤ ε⁻¹
  rw [abs_of_nonneg (ue_nonneg _ _)]
  --> ⊢ ue ε ‖x - c‖ ≤ ε⁻¹
  exact inv_anti₀ h (le_sqrt_of_sq_le (by nlinarith [sq_nonneg ‖x - c‖]))

theorem fund0 {w : Space → ℝ} (hw : Trial w) (hd : ∀ k, Trial (pd (unit k) w)) :
    ∫ x : Space, ‖x‖⁻¹ * lap w x = (∫ x : Space, -3 * ue 1 ‖x‖ ^ 5) * w 0 := by
  have hr : ∀ k, Rapid (pd (unit k) (pd (unit k) w)) := fun k => by
    --> k : Fin 3  ⊢ Rapid (pd (unit k) (pd (unit k) w))
    have := hd k; generalize pd (unit k) w = u at this; /-> u : Space → ℝ;  this : Trial u  ⊢ Rapid (pd (unit k) u) -/ fun_prop
  have hl : Rapid (lap w) := Rapid.sum _ fun k _ => hr k
  have hs : ∀ ε, 0 < ε → Slow fun x : Space => ue ε ‖x‖ := fun ε h => by simpa using slow_ue h 0
  have key : ∀ ε : ℝ, 0 < ε → ∫ x : Space, ue ε ‖x‖ * lap w x = ∫ x : Space, -3 * ue 1 ‖x‖ ^ 5 * w (ε • x) := by
    intro ε h
    --> ε : ℝ;  h : 0 < ε
    have hs := hs ε h
    --> hs : Slow fun x => ue ε ‖x‖
    have h1 : ∀ k, ∫ x : Space, ue ε ‖x‖ * pd (unit k) (pd (unit k) w) x = ∫ x : Space, ue ε ‖x‖ ^ 3 * x k * pd (unit k) w x := by
      intro k
      --> k : Fin 3
      have := radial_parts (ue ε) _ 0 (unit k) (fun x => -(ue ε ‖x‖ ^ 3 * x k)) (hd k) (fun r _ => ue_diff h r)
        (fun l => hs.mul (by fun_prop)) ((hs.pow 3).mul (by fun_prop)).neg.weight (fun x hx => by
          --> x : Space;  hx : 0 < ‖x‖
          --> ⊢ -‖x‖ * ue ε ‖x‖ ^ 3 / ‖x‖ * (0 * ‖x‖ ^ 2 + dt x (unit k)) + 3 * 0 * ue ε ‖x‖ = -(ue ε ‖x‖ ^ 3 * x.ofLp k)
          have : dt x (unit k) = x k := by fin_cases k <;> simp [dt, unit]
          rw [this]; field_simp; /-> ⊢ ue ε ‖x‖ * (-(ue ε ‖x‖ ^ 2 * (‖x‖ ^ 2 * 0 + x.ofLp k)) + 0 * 3) = -(ue ε ‖x‖ ^ 3 * x.ofLp k) -/ ring)
      --> this : ∫ (x : Space), ∑ k_1, ue ε ‖x‖ * (0 * x.ofLp k_1 + (unit k).ofLp k_1) * pd (unit k_1) (pd (unit k) w) x = -∫ (x : Space), -(ue ε ‖x‖ ^ 3 * x.ofLp k) * pd (unit k) w x
      have e : ∀ l, unit k l = if l = k then 1 else 0 := fun l => by simp [unit]
      simpa [e, integral_neg] using this
    have h2 := radial_parts (fun r => ue ε r ^ 3) _ 1 0 (fun x => 3 * ε ^ 2 * ue ε ‖x‖ ^ 5) hw
      (fun r _ => ⟨(ue_diff h r).1.pow 3, (ue_diff h r).2.pow 3⟩) (fun l => (hs.pow 3).mul (by fun_prop))
      ((Slow.const _).mul (hs.pow 5)).weight (fun x hx => by
        --> x : Space;  hx : 0 < ‖x‖
        --> ⊢ ↑3 * ue ε ‖x‖ ^ (3 - 1) * (-‖x‖ * ue ε ‖x‖ ^ 3) / ‖x‖ * (1 * ‖x‖ ^ 2 + dt x 0) + 3 * 1 * ue ε ‖x‖ ^ 3 = 3 * ε ^ 2 * ue ε ‖x‖ ^ 5
        have : ue ε ‖x‖ ^ 2 * (‖x‖ ^ 2 + ε ^ 2) = 1 := by
          rw [ue, inv_pow, sq_sqrt (by positivity)]; /-> ⊢ (‖x‖ ^ 2 + ε ^ 2)⁻¹ * (‖x‖ ^ 2 + ε ^ 2) = 1 -/ field_simp
        simp [dt]; field_simp; /-> ⊢ ue ε ‖x‖ ^ 3 * (-(ue ε ‖x‖ ^ 2 * ‖x‖ ^ 2) + 1) = ue ε ‖x‖ ^ 5 * ε ^ 2 -/ linear_combination (-ue ε ‖x‖ ^ 3) * this)
    --> h2 : ∫ (x : Space), ∑ k, ue ε ‖x‖ ^ 3 * (1 * x.ofLp k + WithLp.ofLp 0 k) * pd (unit k) w x = -∫ (x : Space), 3 * ε ^ 2 * ue ε ‖x‖ ^ 5 * w x
    simp only [one_mul, PiLp.zero_apply, add_zero] at h2
    --> h2 : ∫ (x : Space), ∑ x_1, ue ε ‖x‖ ^ 3 * x.ofLp x_1 * pd (unit x_1) w x = …
    rw [integral_finsetSum _ fun k _ => (((hs.pow 3).mul (by fun_prop)).weight.mul_rapid (hd k).rapid).integrable] at h2
    --> h2 : ∑ i, ∫ (a : Space), ue ε ‖a‖ ^ 3 * a.ofLp i * pd (unit i) w a = -∫ (x : Space), 3 * ε ^ 2 * ue ε ‖x‖ ^ 5 * w x
    simp only [lap, mul_sum]
    --> ⊢ ∫ (x : Space), ∑ i, ue ε ‖x‖ * pd (unit i) (pd (unit i) w) x = ∫ (x : Space), -3 * ue 1 ‖x‖ ^ 5 * w (ε • x)
    rw [integral_finsetSum _ fun k _ => (hs.weight.mul_rapid (hr k)).integrable]
    --> ⊢ ∑ i, ∫ (a : Space), ue ε ‖a‖ * pd (unit i) (pd (unit i) w) a = ∫ (x : Space), -3 * ue 1 ‖x‖ ^ 5 * w (ε • x)
    simp only [h1]
    --> ⊢ ∑ x, ∫ (x_1 : Space), ue ε ‖x_1‖ ^ 3 * x_1.ofLp x * pd (unit x) w x_1 = …
    have h3 := Measure.integral_comp_smul_of_nonneg volume (fun x : Space => 3 * ε ^ 2 * ue ε ‖x‖ ^ 5 * w x) ε (hR := h.le)
    --> h3 : ∫ (x : Space), 3 * ε ^ 2 * ue ε ‖ε • x‖ ^ 5 * w (ε • x) = (ε ^ Module.finrank ℝ Space)⁻¹ • ∫ (x : Space), 3 * ε ^ 2 * ue ε ‖x‖ ^ 5 * w x
    simp only [finrank_euclideanSpace, Fintype.card_fin, smul_eq_mul] at h3
    --> h3 : … = (ε ^ 3)⁻¹ * …
    rw [eq_inv_mul_iff_mul_eq₀ (by positivity)] at h3
    --> h3 : ε ^ 3 * ∫ (x : Space), 3 * ε ^ 2 * ue ε ‖ε • x‖ ^ 5 * w (ε • x) = ∫ (x : Space), 3 * ε ^ 2 * ue ε ‖x‖ ^ 5 * w x
    rw [h2, ← h3, ← integral_const_mul, ← integral_neg]
    --> ⊢ ∫ (a : Space), -(ε ^ 3 * (3 * ε ^ 2 * ue ε ‖ε • a‖ ^ 5 * w (ε • a))) = …
    congr 1; funext x
    --> x : Space  ⊢ -(ε ^ 3 * (3 * ε ^ 2 * ue ε ‖ε • x‖ ^ 5 * w (ε • x))) = -3 * ue 1 ‖x‖ ^ 5 * w (ε • x)
    have : ue ε ‖ε • x‖ = ue 1 ‖x‖ / ε := by
      rw [ue, norm_smul, norm_of_nonneg h.le, show (ε * ‖x‖) ^ 2 + ε ^ 2 = ε ^ 2 * (‖x‖ ^ 2 + 1 ^ 2) by ring,
        sqrt_mul (by positivity), sqrt_sq h.le, ue]; /-> ⊢ (ε * √(‖x‖ ^ 2 + 1 ^ 2))⁻¹ = (√(‖x‖ ^ 2 + 1 ^ 2))⁻¹ / ε -/ ring
    rw [this]; /-> ⊢ -(ε ^ 3 * (3 * ε ^ 2 * (ue 1 ‖x‖ / ε) ^ 5 * w (ε • x))) = -3 * ue 1 ‖x‖ ^ 5 * w (ε • x) -/ field_simp
  have pos : ∀ᶠ ε : ℝ in nhdsWithin 0 (Set.Ioi 0), 0 < ε := self_mem_nhdsWithin
  have t1 : Filter.Tendsto (fun ε => ∫ x : Space, ue ε ‖x‖ * lap w x) (nhdsWithin 0 (Set.Ioi 0)) (nhds (∫ x : Space, ‖x‖⁻¹ * lap w x)) := by
    refine tendsto_integral_filter_of_dominated_convergence (fun x => ‖‖x‖⁻¹ * lap w x‖)
      (pos.mono fun ε h => ((hs ε h).weight.mul_rapid hl).aestronglyMeasurable)
      (pos.mono fun ε h => ae_ne0.mono fun x hx => ?_) (Weight.mul_rapid (by fun_prop) hl).integrable.norm (ae_ne0.mono fun x hx => ?_)
    --> ε : ℝ;  h : 0 < ε;  x : Space;  hx : x ≠ 0  ⊢ ‖ue ε ‖x‖ * lap w x‖ ≤ ‖‖x‖⁻¹ * lap w x‖
    · rw [norm_mul, norm_mul, norm_inv, norm_norm, norm_of_nonneg (ue_nonneg _ _)]
      --> ⊢ ue ε ‖x‖ * ‖lap w x‖ ≤ ‖x‖⁻¹ * ‖lap w x‖
      exact mul_le_mul_of_nonneg_right (inv_anti₀ (norm_pos_iff.2 hx) (le_sqrt_of_sq_le (by nlinarith))) (norm_nonneg _)
    --> x : Space;  hx : x ≠ 0
    --> ⊢ Filter.Tendsto (fun n => ue n ‖x‖ * lap w x) (nhdsWithin 0 (Set.Ioi 0)) (nhds (‖x‖⁻¹ * lap w x))
    · have h := norm_pos_iff.2 hx
      --> h : 0 < ‖x‖
      have : ContinuousAt (fun ε => ue ε ‖x‖ * lap w x) 0 := by unfold ue; /-> ⊢ ContinuousAt (fun ε => (√(‖x‖ ^ 2 + ε ^ 2))⁻¹ * lap w x) 0 -/ fun_prop (disch := positivity)
      simpa [ue] using this.tendsto.mono_left nhdsWithin_le_nhds
  obtain ⟨C, hC⟩ := hw.rapid.decay 0
  --> C : ℝ;  hC : ∀ (x : Space), (1 + ‖x‖) ^ 0 * |w x| ≤ C
  have hi : Integrable fun x : Space => -3 * ue 1 ‖x‖ ^ 5 := by
    refine Integrable.const_mul ((integrable_rpow_neg_one_add_norm_sq (E := Space) (r := 5) (by simp; norm_num)).congr (ae_of_all _ fun x => ?_)) _
    --> x : Space  ⊢ (fun x => (1 + ‖x‖ ^ 2) ^ (-5 / 2)) x = ue 1 ‖x‖ ^ 5
    simp only [ue]; rw [sqrt_eq_rpow, ← rpow_neg (by positivity), ← rpow_natCast _ 5, ← rpow_mul (by positivity)]
    --> ⊢ (1 + ‖x‖ ^ 2) ^ (-5 / 2) = (‖x‖ ^ 2 + 1 ^ 2) ^ (-(1 / 2) * ↑5)
    congr 1 <;> ring
  have hc : Continuous w := by fun_prop
  rw [← integral_mul_const]
  --> ⊢ ∫ (x : Space), ‖x‖⁻¹ * lap w x = ∫ (a : Space), -3 * ue 1 ‖a‖ ^ 5 * w 0
  refine tendsto_nhds_unique (t1.congr' (pos.mono key)) ?_
  --> ⊢ Filter.Tendsto (fun x => ∫ (x_1 : Space), -3 * ue 1 ‖x_1‖ ^ 5 * w (x • x_1)) (nhdsWithin 0 (Set.Ioi 0)) (nhds (∫ (a : Space), -3 * ue 1 ‖a‖ ^ 5 * w 0))
  refine tendsto_integral_filter_of_dominated_convergence (fun x => ‖-3 * ue 1 ‖x‖ ^ 5‖ * C)
    (pos.mono fun ε h => hi.1.mul (Continuous.aestronglyMeasurable (by fun_prop))) (pos.mono fun ε h => ae_of_all _ fun x => ?_) (hi.norm.mul_const _) (ae_of_all _ fun x => ?_)
  --> ε : ℝ;  h : 0 < ε;  x : Space  ⊢ ‖-3 * ue 1 ‖x‖ ^ 5 * w (ε • x)‖ ≤ ‖-3 * ue 1 ‖x‖ ^ 5‖ * C
  · rw [norm_mul]; /-> ⊢ ‖-3 * ue 1 ‖x‖ ^ 5‖ * ‖w (ε • x)‖ ≤ ‖-3 * ue 1 ‖x‖ ^ 5‖ * C -/ exact mul_le_mul_of_nonneg_left (by simpa using hC _) (norm_nonneg _)
  --> x : Space
  --> ⊢ Filter.Tendsto (fun n => -3 * ue 1 ‖x‖ ^ 5 * w (n • x)) (nhdsWithin 0 (Set.Ioi 0)) (nhds (-3 * ue 1 ‖x‖ ^ 5 * w 0))
  · have : Continuous fun ε : ℝ => -3 * ue 1 ‖x‖ ^ 5 * w (ε • x) := by fun_prop
    simpa using (this.tendsto 0).mono_left nhdsWithin_le_nhds

theorem vol_eq {a : ℝ} (h : 0 < a) : vol a = √(π / a) ^ 3 := by
  simp only [vol]; rw [pow_succ, sq_sqrt (by positivity)]

theorem vol_pos {a : ℝ} (h : 0 < a) : 0 < vol a := by rw [vol_eq h]; positivity

theorem vol_mul {a b : ℝ} (ha : 0 < a) (hb : 0 < b) : vol a * vol b = vol (a * b / π) := by
  rw [vol_eq ha, vol_eq hb, vol_eq (by positivity), ← mul_pow, ← sqrt_mul (by positivity)]
  --> ⊢ √(π / a * (π / b)) ^ 3 = √(π / (a * b / π)) ^ 3
  congr 2; /-> ⊢ π / a * (π / b) = π / (a * b / π) -/ field_simp

structure Mean (k : Space → ℝ) (F : ℝ → ℝ → ℝ) : Prop where
  w : Weight k
  eq : ∀ a, 0 < a → ∀ A, ∫ x, k x * gs a A x = vol a * F a (‖A‖ ^ 2)

theorem int_gs {a : ℝ} (h : 0 < a) (A : Space) : ∫ x, gs a A x = vol a := by
  have := hermiteGauss_gaussian (p := a) (q := 0) (l := 0) (P := A) (C := 0) h le_rfl
  simpa [hermiteGauss_zero, gs, norm_sub_rev, vol_eq h] using this

theorem mean_one : Mean (fun _ => 1) fun _ _ => 1 := ⟨by fun_prop, fun a h A => by simp [int_gs h]⟩

theorem ferf_eq {a s : ℝ} (h : 0 < a) : ferf a s = 2 * √(a / π) * Numerics.boys 0 (a * s) := by
  simp only [ferf]; split_ifs with h1
  --> h1 : a * s < 123e-11
  --> ⊢ 2 * √(a / π) * Numerics.boys 0 (a * s) = 2 * √(a / π) * Numerics.boys 0 (a * s)
  · rfl
  --> h1 : ¬a * s < 123e-11  ⊢ Numerics.erf √(a * s) / √s = 2 * √(a / π) * Numerics.boys 0 (a * s)
  have hs : 0 < s := by by_contra h2; apply h1; /-> h2 : ¬0 < s  ⊢ a * s < 123e-11 -/ nlinarith
  have h2 := softCoulomb_eq_erf (√a) (sqrt_pos.2 hs).ne'
  --> h2 : softCoulomb √a √s = Numerics.erf (√a * √s) / √s
  rw [sqrt_mul h.le, ← h2, softCoulomb_eq_boys, sq_sqrt h.le, sq_sqrt hs.le, sqrt_div h.le]; /-> ⊢ 2 * √a / √π * Numerics.boys 0 (a * s) = 2 * (√a / √π) * Numerics.boys 0 (a * s) -/ ring

theorem vol_sqrt {a : ℝ} (h : 0 < a) : vol a * √(a / π) = π / a := by
  simp only [vol]; rw [mul_assoc, ← sqrt_mul (by positivity), show π / a * (a / π) = 1 by field_simp]; /-> ⊢ π / a * √1 = π / a -/ simp

theorem mean_inv : Mean (fun x => ‖x‖⁻¹) ferf := by
  refine ⟨by fun_prop, fun a h A => ?_⟩
  --> a : ℝ;  h : 0 < a;  A : Space  ⊢ ∫ (x : Space), ‖x‖⁻¹ * gs a A x = vol a * ferf a (‖A‖ ^ 2)
  have := hermiteGauss_coulomb (p := a) (l := 0) (P := A) (C := 0) h
  --> this : ∫ (x : Space), 1 / ‖x - 0‖ * hermiteGauss a 0 (A - x) = 2 * π / a * hermiteCoulomb 0 a 0 (A - 0)
  simp only [hermiteGauss_zero, sub_zero, one_div, norm_sub_rev A] at this
  --> this : ∫ (x : Space), ‖x‖⁻¹ * rexp (-a * ‖x - A‖ ^ 2) = 2 * π / a * hermiteCoulomb 0 a 0 A
  rw [show (0 : Fin 3 → ℕ) = ![0, 0, 0] by decide, hermiteCoulomb_zero, ← nsq] at this
  --> this : ∫ (x : Space), ‖x‖⁻¹ * rexp (-a * ‖x - A‖ ^ 2) = 2 * π / a * ((-2 * a) ^ 0 * Numerics.boys 0 (a * ‖A‖ ^ 2))
  simp only [gs]; rw [this, ferf_eq h]
  --> ⊢ 2 * π / a * ((-2 * a) ^ 0 * Numerics.boys 0 (a * ‖A‖ ^ 2)) = vol a * (2 * √(a / π) * Numerics.boys 0 (a * ‖A‖ ^ 2))
  linear_combination (-2 * Numerics.boys 0 (a * ‖A‖ ^ 2)) * vol_sqrt h

def Mo (a : ℝ) (A : Space) (j : ℕ) : ℝ := ∫ x : Space, ‖x‖⁻¹ * (‖x‖ ^ j * gs a A x)
def No (a : ℝ) (A : Space) (j : ℕ) : ℝ := ∫ x : Space, ‖x‖⁻¹ * (‖x‖ ^ j * dt x A * gs a A x)

section
variable {a : ℝ} (h : 0 < a) (A : Space)
include h

theorem mo_comb {F : Space → ℝ} (α β γ : ℝ) (i j l : ℕ)
    (H : ∀ x : Space, 0 < ‖x‖ → F x = (α * ‖x‖ ^ i + β * ‖x‖ ^ j * dt x A + γ * ‖x‖ ^ l) / ‖x‖ * gs a A x) :
    ∫ x, F x = α * Mo a A i + β * No a A j + γ * Mo a A l := by
  have hg := (trial_gs h A).rapid
  --> hg : Rapid (gs a A)
  have w : Weight fun x : Space => ‖x‖⁻¹ := by fun_prop
  have i1 : ∀ c j, Integrable fun x : Space => c * (‖x‖⁻¹ * (‖x‖ ^ (j : ℕ) * gs a A x)) := fun c j =>
    (w.mul_rapid (by generalize gs a A = g at hg; fun_prop)).integrable.const_mul c
  have i2 : Integrable fun x : Space => β * (‖x‖⁻¹ * (‖x‖ ^ j * dt x A * gs a A x)) :=
    (w.mul_rapid (by unfold dt; generalize gs a A = g at hg; fun_prop)).integrable.const_mul _
  simp only [Mo, No, ← integral_const_mul]
  --> ⊢ ∫ (x : Space), F x = ((∫ (a_1 : Space), α * (‖a_1‖⁻¹ * (‖a_1‖ ^ i * gs a A a_1))) + ∫ (a_1 : Space), β * (‖a_1‖⁻¹ * (‖a_1‖ ^ j * dt a_1 A * gs a A a_1))) + ∫ (a_1 : Space), γ * (‖a_1‖⁻¹ * (‖a_1‖ ^ l * gs a A a_1))
  rw [← integral_add (i1 _ _) i2, ← integral_add (by exact (i1 _ _).add i2) (i1 _ _)]
  --> ⊢ ∫ (x : Space), F x = ∫ (a_1 : Space), … + … + … ∂volume
  refine integral_congr_ae (ae_ne0.mono fun x hx => ?_)
  --> x : Space;  hx : x ≠ 0  ⊢ F x = (fun a_1 => …) x
  simp only [H x (norm_pos_iff.2 hx)]; /-> ⊢ (α * ‖x‖ ^ i + β * ‖x‖ ^ j * dt x A + γ * ‖x‖ ^ l) / ‖x‖ * gs a A x = α * (‖x‖⁻¹ * (‖x‖ ^ i * gs a A x)) + β * (‖x‖⁻¹ * (‖x‖ ^ j * dt x A * gs a A x)) + γ * (‖x‖⁻¹ * (‖x‖ ^ l * gs a A x)) -/ ring

theorem mo_id1 (j : ℕ) : No a A j = Mo a A (j + 2) - (j + 2) / (2 * a) * Mo a A j := by
  have := radial_parts (fun r => r ^ j * r⁻¹) (fun r => (j - 1) * r ^ j / r ^ 2) 1 0 (fun x => ‖x‖⁻¹ * ((j + 2) * ‖x‖ ^ j)) (trial_gs h A)
    (fun r hr => ⟨by fun_prop (disch := positivity), ((hasDerivAt_pow j r).mul (hasDerivAt_inv hr.ne')).congr_deriv (by
      --> r : ℝ;  hr : 0 < r  ⊢ ↑j * r ^ (j - 1) * r⁻¹ + r ^ j * -(r ^ 2)⁻¹ = (↑j - 1) * r ^ j / r ^ 2
      cases j <;> simp <;> field_simp; /-> ⊢ (↑n✝ + 1) * r ^ n✝ * r + -r ^ (n✝ + 1) = ↑n✝ * r ^ (n✝ + 1) -/ ring)⟩)
    (fun k => Slow.mono (g := fun x : Space => ‖x‖ ^ j) (by fun_prop) (by fun_prop) fun x => by
      --> k : Fin 3;  x : Space  ⊢ |‖x‖ ^ j * ‖x‖⁻¹ * (1 * x.ofLp k + WithLp.ofLp 0 k)| ≤ ‖x‖ ^ j
      simp only [one_mul, PiLp.zero_apply, add_zero, abs_mul, abs_pow, abs_inv, abs_norm, mul_assoc]
      --> ⊢ ‖x‖ ^ j * (‖x‖⁻¹ * |x.ofLp k|) ≤ ‖x‖ ^ j
      exact mul_le_of_le_one_right (by positivity) (inv_mul_le_one_of_le₀ (PiLp.norm_apply_le x k) (norm_nonneg _)))
    (by fun_prop) (fun x hx => by simp [dt]; field_simp; /-> x : Space;  hx : 0 < ‖x‖  ⊢ ↑j - 1 + 3 = ↑j + 2 -/ ring)
  --> this : ∫ (x : Space), ∑ k, ‖x‖ ^ j * ‖x‖⁻¹ * (1 * x.ofLp k + WithLp.ofLp 0 k) * pd (unit k) (gs a A) x = -∫ (x : Space), ‖x‖⁻¹ * ((↑j + 2) * ‖x‖ ^ j) * gs a A x
  rw [mo_comb h A (-2 * a) (2 * a) 0 (j + 2) j 0 (fun x hx => by
      --> x : Space;  hx : 0 < ‖x‖
      --> ⊢ ∑ k, ‖x‖ ^ j * ‖x‖⁻¹ * (1 * x.ofLp k + WithLp.ofLp 0 k) * pd (unit k) (gs a A) x = (-2 * a * ‖x‖ ^ (j + 2) + 2 * a * ‖x‖ ^ j * dt x A + 0 * ‖x‖ ^ 0) / ‖x‖ * gs a A x
      simp only [pd_gs, Fin.sum_univ_three, pow_add, nsq, dt, PiLp.zero_apply]; ring),
    mo_comb h A (j + 2) 0 0 j 0 0 (fun x hx => by ring)] at this
  --> this : -2 * a * Mo a A (j + 2) + 2 * a * No a A j + 0 * Mo a A 0 = -((↑j + 2) * Mo a A j + 0 * No a A 0 + 0 * Mo a A 0)
  field_simp; /-> ⊢ No a A j * 2 * a = Mo a A (j + 2) * 2 * a - (↑j + 2) * Mo a A j -/ linarith

theorem mo_id2 (j : ℕ) : (j + 1) * No a A j = 2 * a * (No a A (j + 2) - ‖A‖ ^ 2 * Mo a A (j + 2)) := by
  have := radial_parts (fun r => r ^ (j + 1)) _ 0 A (fun x => ‖x‖⁻¹ * ((j + 1) * ‖x‖ ^ j * dt x A)) (trial_gs h A)
    (fun r hr => ⟨by fun_prop, hasDerivAt_pow _ r⟩) (fun k => by fun_prop) (by unfold dt; fun_prop) (fun x hx => by simp; /-> x : Space;  hx : 0 < ‖x‖  ⊢ (↑j + 1) * ‖x‖ ^ j / ‖x‖ * dt x A = ‖x‖⁻¹ * ((↑j + 1) * ‖x‖ ^ j * dt x A) -/ ring)
  --> this : ∫ (x : Space), ∑ k, ‖x‖ ^ (j + 1) * (0 * x.ofLp k + A.ofLp k) * pd (unit k) (gs a A) x = -∫ (x : Space), ‖x‖⁻¹ * ((↑j + 1) * ‖x‖ ^ j * dt x A) * gs a A x
  rw [mo_comb h A (2 * a * ‖A‖ ^ 2) (-2 * a) 0 (j + 2) (j + 2) 0 (fun x hx => by
      --> x : Space;  hx : 0 < ‖x‖
      --> ⊢ ∑ k, ‖x‖ ^ (j + 1) * (0 * x.ofLp k + A.ofLp k) * pd (unit k) (gs a A) x = (2 * a * ‖A‖ ^ 2 * ‖x‖ ^ (j + 2) + -2 * a * ‖x‖ ^ (j + 2) * dt x A + 0 * ‖x‖ ^ 0) / ‖x‖ * gs a A x
      simp only [pd_gs, Fin.sum_univ_three, nsq A, dt]; field_simp; /-> ⊢ ‖x‖ ^ (j + 1) * 2 * a * gs a A x * (-((0 * x.ofLp 0 + A.ofLp 0) * (x.ofLp 0 - A.ofLp 0)) + -((0 * x.ofLp 1 + A.ofLp 1) * (x.ofLp 1 - A.ofLp 1)) + -((0 * x.ofLp 2 + A.ofLp 2) * (x.ofLp 2 - A.ofLp 2))) * ‖x‖ = gs a A x * (2 * a * ‖x‖ ^ (j + 2) * (A.ofLp 0 ^ 2 + A.ofLp 1 ^ 2 + A.ofLp 2 ^ 2 + -(x.ofLp 0 * A.ofLp 0 + x.ofLp 1 * A.ofLp 1 + x.ofLp 2 * A.ofLp 2)) + 0) -/ ring),
    mo_comb h A 0 (j + 1) 0 0 j 0 (fun x hx => by ring)] at this
  --> this : 2 * a * ‖A‖ ^ 2 * Mo a A (j + 2) + -2 * a * No a A (j + 2) + 0 * Mo a A 0 = -(0 * Mo a A 0 + (↑j + 1) * No a A j + 0 * Mo a A 0)
  linarith

theorem mo_id3 : No a A 1 = ‖A‖ ^ 2 * Mo a A 1 := by
  have := radial_parts (fun r => 1) _ 0 A (fun x => 0) (trial_gs h A)
    (fun r hr => ⟨by fun_prop, hasDerivAt_const _ _⟩) (fun k => by fun_prop) (by fun_prop) (fun x hx => by simp)
  --> this : ∫ (x : Space), ∑ k, 1 * (0 * x.ofLp k + A.ofLp k) * pd (unit k) (gs a A) x = -∫ (x : Space), 0 * gs a A x
  rw [mo_comb h A (2 * a * ‖A‖ ^ 2) (-2 * a) 0 1 1 0 (fun x hx => by
      --> x : Space;  hx : 0 < ‖x‖
      --> ⊢ ∑ k, 1 * (0 * x.ofLp k + A.ofLp k) * pd (unit k) (gs a A) x = (2 * a * ‖A‖ ^ 2 * ‖x‖ ^ 1 + -2 * a * ‖x‖ ^ 1 * dt x A + 0 * ‖x‖ ^ 0) / ‖x‖ * gs a A x
      simp only [pd_gs, Fin.sum_univ_three, nsq A, dt]; field_simp; ring)] at this
  --> this : 2 * a * ‖A‖ ^ 2 * Mo a A 1 + -2 * a * No a A 1 + 0 * Mo a A 0 = -∫ (x : Space), 0 * gs a A x
  simp at this
  --> this : 2 * a * ‖A‖ ^ 2 * Mo a A 1 + -(2 * a * No a A 1) = 0
  apply mul_left_cancel₀ h.ne'; /-> ⊢ a * No a A 1 = a * (‖A‖ ^ 2 * Mo a A 1) -/ linarith

theorem mo_rec (j : ℕ) : Mo a A (j + 4) = (‖A‖ ^ 2 + (2 * j + 5) * (0.5 / a)) * Mo a A (j + 2) - (j + 1) * (j + 2) * (0.5 / a) ^ 2 * Mo a A j := by
  have := mo_id2 h A j
  --> this : (↑j + 1) * No a A j = 2 * a * (No a A (j + 2) - ‖A‖ ^ 2 * Mo a A (j + 2))
  rw [mo_id1 h, mo_id1 h] at this
  --> this : (↑j + 1) * (Mo a A (j + 2) - (↑j + 2) / (2 * a) * Mo a A j) = 2 * a * (Mo a A (j + 2 + 2) - (↑(j + 2) + 2) / (2 * a) * Mo a A (j + 2) - ‖A‖ ^ 2 * Mo a A (j + 2))
  push_cast at this; field_simp at this ⊢; /-> this : (↑j + 1) * (Mo a A (j + 2) * 2 * a - (↑j + 2) * Mo a A j) = 2 * a * (2 * a * Mo a A (j + 2 + 2) - Mo a A (j + 2) * (↑j + 2 + 2) - Mo a A (j + 2) * 2 * a * ‖A‖ ^ 2)  ⊢ a ^ 2 * Mo a A (j + 2 + 2) = Mo a A (j + 2) * a * (a * ‖A‖ ^ 2 + (↑j * 2 + 5) * 0.5) - (↑j + 1) * (↑j + 2) * Mo a A j * 0.5 ^ 2 -/ linarith

theorem mo0 : Mo a A 0 = vol a * ferf a (‖A‖ ^ 2) := by simpa [Mo] using mean_inv.eq a h A

theorem mo_lap : (4 * a ^ 2 * ‖A‖ ^ 2 + 2 * a) * Mo a A 0 - 4 * a ^ 2 * Mo a A 2 = (∫ x : Space, -3 * ue 1 ‖x‖ ^ 5) * exp (-a * ‖A‖ ^ 2) := by
  have := fund0 (trial_gs h A) fun k => by rw [pd_gs]; unfold gs; /-> k : Fin 3  ⊢ Trial fun x => -2 * a * (x.ofLp k - A.ofLp k) * rexp (-a * ‖x - A‖ ^ 2) -/ fun_prop (disch := positivity)
  --> this : ∫ (x : Space), ‖x‖⁻¹ * lap (gs a A) x = (∫ (x : Space), -3 * ue 1 ‖x‖ ^ 5) * gs a A 0
  rw [mo_comb h A (4 * a ^ 2) (-8 * a ^ 2) (4 * a ^ 2 * ‖A‖ ^ 2 - 6 * a) 2 0 0 (fun x hx => by
    --> x : Space;  hx : 0 < ‖x‖
    --> ⊢ ‖x‖⁻¹ * lap (gs a A) x = (4 * a ^ 2 * ‖x‖ ^ 2 + -8 * a ^ 2 * ‖x‖ ^ 0 * dt x A + (4 * a ^ 2 * ‖A‖ ^ 2 - 6 * a) * ‖x‖ ^ 0) / ‖x‖ * gs a A x
    simp only [lap_gs, nsq, dt, PiLp.sub_apply]; ring), mo_id1 h, gs, zero_sub, norm_neg] at this
  --> this : 4 * a ^ 2 * Mo a A 2 + -8 * a ^ 2 * (Mo a A (0 + 2) - (↑0 + 2) / (2 * a) * Mo a A 0) + (4 * a ^ 2 * ‖A‖ ^ 2 - 6 * a) * Mo a A 0 = (∫ (x : Space), -3 * ue 1 ‖x‖ ^ 5) * rexp (-a * ‖A‖ ^ 2)
  rw [← this]; push_cast; field_simp; /-> ⊢ 2 * ((4 * a * ‖A‖ ^ 2 + 2) * Mo a A 0 - 4 * a * Mo a A 2) = 4 * a * 2 * Mo a A 2 + -(8 * (a * 2 * Mo a A 2 - Mo a A 0 * (0 + 2))) + 2 * Mo a A 0 * (4 * a * ‖A‖ ^ 2 - 6) -/ ring
end

theorem fund_const : (∫ x : Space, -3 * ue 1 ‖x‖ ^ 5) = -4 * π := by
  have h1 := mo_lap one_pos 0
  --> h1 : (4 * 1 ^ 2 * ‖0‖ ^ 2 + 2 * 1) * Mo 1 0 0 - 4 * 1 ^ 2 * Mo 1 0 2 = (∫ (x : Space), -3 * ue 1 ‖x‖ ^ 5) * rexp (-1 * ‖0‖ ^ 2)
  have h2 := mo_id1 one_pos 0 0
  --> h2 : No 1 0 0 = Mo 1 0 (0 + 2) - (↑0 + 2) / (2 * 1) * Mo 1 0 0
  have h3 := mo0 one_pos 0
  --> h3 : Mo 1 0 0 = vol 1 * ferf 1 (‖0‖ ^ 2)
  have h4 := vol_sqrt one_pos
  --> h4 : vol 1 * √(1 / π) = π / 1
  generalize (∫ x : Space, -3 * ue 1 ‖x‖ ^ 5) = c at *
  --> c : ℝ;  h1 : (4 * 1 ^ 2 * ‖0‖ ^ 2 + 2 * 1) * Mo 1 0 0 - 4 * 1 ^ 2 * Mo 1 0 2 = c * rexp (-1 * ‖0‖ ^ 2)
  --> ⊢ c = -4 * π
  simp [No, dt, ferf_eq one_pos, boys_at_zero] at h1 h2 h3 h4
  --> h1 : 2 * Mo 1 0 0 - 4 * Mo 1 0 2 = c;  h2 : 0 = Mo 1 0 2 - Mo 1 0 0
  --> h3 : Mo 1 0 0 = vol 1 * (2 * (√π)⁻¹);  h4 : vol 1 * (√π)⁻¹ = π
  linarith

theorem fund {w : Space → ℝ} (hw : Test w) (c : Space) : ∫ y, lap w y / ‖c - y‖ = -4 * π * w c := …  -- left out, as it's proved elsewhere

def omr (r : ℝ) : ℝ := r + OQ 1 * r ^ 2 + OQ 2 * r ^ 3 + OQ 3 * r ^ 4 + OQ 4 * r ^ 5 + OQ 5 * r ^ 6 + OQ 6 * r ^ 7
def rmean (a s : ℝ) : ℝ := (s + 0.5 / a) * ferf a s + exp (-a * s) * √(a / π) / a

theorem mo2 {a : ℝ} (h : 0 < a) (A : Space) : Mo a A 2 = vol a * rmean a (‖A‖ ^ 2) := by
  have h1 := mo_lap h A
  --> h1 : (4 * a ^ 2 * ‖A‖ ^ 2 + 2 * a) * Mo a A 0 - 4 * a ^ 2 * Mo a A 2 = (∫ (x : Space), -3 * ue 1 ‖x‖ ^ 5) * rexp (-a * ‖A‖ ^ 2)
  have h2 := vol_sqrt h
  --> h2 : vol a * √(a / π) = π / a
  rw [fund_const, mo0 h] at h1
  --> h1 : (4 * a ^ 2 * ‖A‖ ^ 2 + 2 * a) * (vol a * ferf a (‖A‖ ^ 2)) - 4 * a ^ 2 * Mo a A 2 = -4 * π * rexp (-a * ‖A‖ ^ 2)
  unfold rmean
  --> ⊢ Mo a A 2 = vol a * ((‖A‖ ^ 2 + 0.5 / a) * ferf a (‖A‖ ^ 2) + rexp (-a * ‖A‖ ^ 2) * √(a / π) / a)
  generalize exp (-a * ‖A‖ ^ 2) = e at *
  --> e : ℝ
  --> h1 : (4 * a ^ 2 * ‖A‖ ^ 2 + 2 * a) * (vol a * ferf a (‖A‖ ^ 2)) - 4 * a ^ 2 * Mo a A 2 = -4 * π * e
  --> ⊢ Mo a A 2 = vol a * ((‖A‖ ^ 2 + 0.5 / a) * ferf a (‖A‖ ^ 2) + e * √(a / π) / a)
  generalize √(a / π) = s at *
  --> s : ℝ;  h2 : vol a * s = π / a
  --> ⊢ Mo a A 2 = vol a * ((‖A‖ ^ 2 + 0.5 / a) * ferf a (‖A‖ ^ 2) + e * s / a)
  field_simp at h2; apply mul_left_cancel₀ (show a ^ 2 ≠ 0 by positivity)
  --> h2 : vol a * s * a = π
  --> ⊢ a ^ 2 * Mo a A 2 = a ^ 2 * (vol a * ((‖A‖ ^ 2 + 0.5 / a) * ferf a (‖A‖ ^ 2) + e * s / a))
  rw [← h2] at h1
  --> h1 : (4 * a ^ 2 * ‖A‖ ^ 2 + 2 * a) * (vol a * ferf a (‖A‖ ^ 2)) - 4 * a ^ 2 * Mo a A 2 = -4 * (vol a * s * a) * e
  have : a ^ 2 * (vol a * ((‖A‖ ^ 2 + 0.5 / a) * ferf a (‖A‖ ^ 2) + e * s / a)) = vol a * ((a ^ 2 * ‖A‖ ^ 2 + 0.5 * a) * ferf a (‖A‖ ^ 2) + e * s * a) := by field_simp
  linarith

theorem mo_int {a : ℝ} (h : 0 < a) (A : Space) (j : ℕ) : ∫ x : Space, ‖x‖ ^ j * gs a A x = Mo a A (j + 1) := by
  rw [mo_comb h A 1 0 0 (j + 1) 0 0 fun x hx => by field_simp; ring]; /-> ⊢ 1 * Mo a A (j + 1) + 0 * No a A 0 + 0 * Mo a A 0 = Mo a A (j + 1) -/ ring

theorem mean_r : Mean (fun x => ‖x‖) rmean :=
  ⟨by fun_prop, fun a h A => by simpa [mo2 h] using mo_int h A 1⟩

theorem mean_sq : Mean (fun x => ‖x‖ ^ 2) fun a s => s + 3 * (0.5 / a) := by
  refine ⟨by fun_prop, fun a h A => ?_⟩
  --> a : ℝ;  h : 0 < a;  A : Space
  --> ⊢ ∫ (x : Space), ‖x‖ ^ 2 * gs a A x = vol a * (‖A‖ ^ 2 + 3 * (0.5 / a))
  have m1 := mo_int h A 0
  --> m1 : ∫ (x : Space), ‖x‖ ^ 0 * gs a A x = Mo a A (0 + 1)
  simp only [pow_zero, one_mul, int_gs h, zero_add] at m1
  --> m1 : vol a = Mo a A 1
  have := mo_id1 h A 1
  --> this : No a A 1 = Mo a A (1 + 2) - (↑1 + 2) / (2 * a) * Mo a A 1
  rw [mo_int h]
  --> ⊢ Mo a A (2 + 1) = vol a * (‖A‖ ^ 2 + 3 * (0.5 / a))
  rw [mo_id3 h, ← m1] at this; push_cast at this; /-> this : ‖A‖ ^ 2 * vol a = Mo a A 3 - (1 + 2) / (2 * a) * vol a -/ linear_combination -this

theorem mean_om : Mean (fun x => omr ‖x‖) om := by
  refine ⟨by unfold omr; fun_prop, fun a h A => ?_⟩
  --> a : ℝ;  h : 0 < a;  A : Space  ⊢ ∫ (x : Space), omr ‖x‖ * gs a A x = vol a * om a (‖A‖ ^ 2)
  have hg := trial_gs h A
  --> hg : Trial (gs a A)
  have e : ∀ x : Space, omr ‖x‖ * gs a A x = ∑ j ∈ range 7, (if j = 0 then 1 else OQ j) * (‖x‖ ^ (j + 1) * gs a A x) := fun x => by
    --> x : Space
    --> ⊢ omr ‖x‖ * gs a A x = ∑ j ∈ range 7, (if j = 0 then 1 else OQ j) * (‖x‖ ^ (j + 1) * gs a A x)
    simp [sum_range_succ, omr]; /-> ⊢ (‖x‖ + OQ 1 * ‖x‖ ^ 2 + OQ 2 * ‖x‖ ^ 3 + OQ 3 * ‖x‖ ^ 4 + OQ 4 * ‖x‖ ^ 5 + OQ 5 * ‖x‖ ^ 6 + OQ 6 * ‖x‖ ^ 7) * gs a A x = ‖x‖ * gs a A x + OQ 1 * (‖x‖ ^ 2 * gs a A x) + OQ 2 * (‖x‖ ^ 3 * gs a A x) + OQ 3 * (‖x‖ ^ 4 * gs a A x) + OQ 4 * (‖x‖ ^ 5 * gs a A x) + OQ 5 * (‖x‖ ^ 6 * gs a A x) + OQ 6 * (‖x‖ ^ 7 * gs a A x) -/ ring
  have m1 := mo_int h A 0
  --> m1 : ∫ (x : Space), ‖x‖ ^ 0 * gs a A x = Mo a A (0 + 1)
  simp only [pow_zero, one_mul, int_gs h, zero_add] at m1
  --> m1 : vol a = Mo a A 1
  have m3 : Mo a A 3 = vol a * (‖A‖ ^ 2 + 3 * (0.5 / a)) := by
    have := mo_id1 h A 1
    --> this : No a A 1 = Mo a A (1 + 2) - (↑1 + 2) / (2 * a) * Mo a A 1
    rw [mo_id3 h, ← m1] at this; push_cast at this; linear_combination -this
  simp only [e]
  --> ⊢ ∫ (x : Space), ∑ j ∈ range 7, (if j = 0 then 1 else OQ j) * (‖x‖ ^ (j + 1) * gs a A x) = vol a * om a (‖A‖ ^ 2)
  rw [integral_finsetSum _ fun j _ => by generalize gs a A = g at hg; /-> j : ℕ;  x✝ : j ∈ range 7;  g : Space → ℝ;  hg : Trial g  ⊢ Integrable (fun x => (if j = 0 then 1 else OQ j) * (‖x‖ ^ (j + 1) * g x)) volume -/ fun_prop]
  --> ⊢ ∑ i ∈ range 7, ∫ (a_1 : Space), (if i = 0 then 1 else OQ i) * (‖a_1‖ ^ (i + 1) * gs a A a_1) = vol a * om a (‖A‖ ^ 2)
  simp only [integral_const_mul, mo_int h, sum_range_succ, sum_range_zero, Nat.reduceAdd]
  --> ⊢ 0 + (if True then 1 else OQ 0) * Mo a A 2 + (if 1 = 0 then 1 else OQ 1) * Mo a A 3 + (if 2 = 0 then 1 else OQ 2) * Mo a A 4 + (if 3 = 0 then 1 else OQ 3) * Mo a A 5 + (if 4 = 0 then 1 else OQ 4) * Mo a A 6 + (if 5 = 0 then 1 else OQ 5) * Mo a A 7 + (if 6 = 0 then 1 else OQ 6) * Mo a A 8 = vol a * om a (‖A‖ ^ 2)
  rw [mo_rec h A 4, mo_rec h A 3]; simp only [Nat.reduceAdd]
  --> ⊢ … + (if 5 = 0 then 1 else OQ 5) * ((‖A‖ ^ 2 + (2 * ↑3 + 5) * (0.5 / a)) * Mo a A 5 - (↑3 + 1) * (↑3 + 2) * (0.5 / a) ^ 2 * Mo a A 3) + (if 6 = 0 then 1 else OQ 6) * ((‖A‖ ^ 2 + (2 * ↑4 + 5) * (0.5 / a)) * Mo a A 6 - (↑4 + 1) * (↑4 + 2) * (0.5 / a) ^ 2 * Mo a A 4) = vol a * om a (‖A‖ ^ 2)
  rw [mo_rec h A 2, mo_rec h A 1]; simp only [Nat.reduceAdd]
  rw [mo_rec h A 0]; simp only [Nat.reduceAdd, m3, ← m1, mo2 h, mo0 h, om, rmean]
  generalize (0.5 / a : ℝ) = b
  --> b : ℝ  ⊢ (long)
  generalize (‖A‖ ^ 2 + b) * ferf a (‖A‖ ^ 2) + exp (-a * ‖A‖ ^ 2) * √(a / π) / a = m
  --> m : ℝ  ⊢ (long)
  norm_num; ring

theorem gs_conv {a m : ℝ} (s : ℝ) (h : a + m * s ^ 2 ≠ 0) (Y D x y : Space) : gs a Y y * gs m (D + s • y) x =
    gs (a * m / (a + m * s ^ 2)) (D + s • Y) x * gs (a + m * s ^ 2) (Y + (m * s / (a + m * s ^ 2)) • (x - D - s • Y)) y := by
  simp only [gs, ← exp_add, nsq, PiLp.sub_apply, PiLp.add_apply, PiLp.smul_apply, smul_eq_mul]
  congr 1
  obtain ⟨p, rfl⟩ : ∃ p, a = p - m * s ^ 2 := ⟨a + m * s ^ 2, by ring⟩
  simp only [sub_add_cancel] at *
  --> h : p ≠ 0  ⊢ (long)
  field_simp; ring

theorem gs_mul {a b : ℝ} (h : 0 < a + b) (A B x : Space) : gs a A x * gs b B x =
    exp (-(a * b / (a + b)) * ‖B - A‖ ^ 2) * gs (a + b) (A + (b / (a + b)) • (B - A)) x := by
  have := gs_conv (a := a) (m := b) 1 (by simpa using h.ne') A 0 B x
  --> this : gs a A x * gs b (0 + 1 • x) B = gs (a * b / (a + b * 1 ^ 2)) (0 + 1 • A) B * gs (a + b * 1 ^ 2) (A + (b * 1 / (a + b * 1 ^ 2)) • (B - 0 - 1 • A)) x
  simpa [gs, norm_sub_rev B x] using this

theorem Mean.conv {k : Space → ℝ} {F : ℝ → ℝ → ℝ} (hk : Mean k F) {a m : ℝ} (ha : 0 < a) (hm : 0 < m) (s : ℝ) (Y D : Space) :
    ∫ y, gs a Y y * F m (‖D + s • y‖ ^ 2) = vol a * F (a * m / (a + m * s ^ 2)) (‖D + s • Y‖ ^ 2) := by
  have hp : 0 < a + m * s ^ 2 := by positivity
  have hμ : 0 < a * m / (a + m * s ^ 2) := by positivity
  have e : ∀ c x, ∫ y, c * (gs a Y y * gs m (D + s • y) x) = c * gs (a * m / (a + m * s ^ 2)) (D + s • Y) x * vol (a + m * s ^ 2) := fun c x => by
    --> c : ℝ;  x : Space
    --> ⊢ ∫ (y : Space), c * (gs a Y y * gs m (D + s • y) x) = c * gs (a * m / (a + m * s ^ 2)) (D + s • Y) x * vol (a + m * s ^ 2)
    simp only [gs_conv s hp.ne', integral_const_mul, int_gs hp]; /-> ⊢ c * (… * vol (a + m * s ^ 2)) = c * gs (a * m / (a + m * s ^ 2)) (D + s • Y) x * vol (a + m * s ^ 2) -/ ring
  have hi : Integrable (Function.uncurry fun x y => k x * (gs a Y y * gs m (D + s • y) x)) (volume.prod volume) := by
    refine (integrable_prod_iff (hk.w.aestronglyMeasurable.comp_fst.mul (Continuous.aestronglyMeasurable (by unfold gs; fun_prop)))).2 ⟨ae_of_all _ fun x => ?_, ?_⟩
    --> x : Space
    --> ⊢ Integrable (fun y => ((fun z => k z.1) * fun a_1 => gs a Y a_1.2 * gs m (D + s • a_1.2) a_1.1) (x, y)) volume
    · simp only [Pi.mul_apply, gs_conv s hp.ne']
      --> ⊢ Integrable (fun y => k x * (gs (a * m / (a + m * s ^ 2)) (D + s • Y) x * gs (a + m * s ^ 2) (Y + (m * s / (a + m * s ^ 2)) • (x - D - s • Y)) y)) volume
      exact ((trial_gs hp _).integrable.const_mul _).const_mul _
    --> ⊢ Integrable (fun x => ∫ (y : Space), ‖((fun z => k z.1) * fun a_1 => gs a Y a_1.2 * gs m (D + s • a_1.2) a_1.1) (x, y)‖) volume
    · simp only [Pi.mul_apply, norm_mul, norm_of_nonneg (gs_pos _ _ _).le, e]
      --> ⊢ Integrable (fun x => ‖k x‖ * gs (a * m / (a + m * s ^ 2)) (D + s • Y) x * vol (a + m * s ^ 2)) volume
      simpa only [norm_mul, norm_of_nonneg (gs_pos _ _ _).le] using (hk.w.mul_rapid (trial_gs hμ (D + s • Y)).rapid).integrable.norm.mul_const _
  have := integral_integral_swap hi
  --> this : ∫ (x : Space) (y : Space), k x * (gs a Y y * gs m (D + s • y) x) = ∫ (y : Space) (x : Space), k x * (gs a Y y * gs m (D + s • y) x)
  simp only [e] at this
  --> this : ∫ (x : Space), k x * gs (a * m / (a + m * s ^ 2)) (D + s • Y) x * vol (a + m * s ^ 2) = …
  rw [integral_mul_const, hk.eq _ hμ] at this
  --> this : vol (a * m / (a + m * s ^ 2)) * F (a * m / (a + m * s ^ 2)) (‖D + s • Y‖ ^ 2) * vol (a + m * s ^ 2) = …
  simp only [mul_left_comm (k _), integral_const_mul, hk.eq _ hm, mul_left_comm (gs _ _ _) (vol m)] at this
  --> this : … = vol m * ∫ (a_1 : Space), gs a Y a_1 * F m (‖D + s • a_1‖ ^ 2)
  apply mul_left_cancel₀ (vol_pos hm).ne'
  --> ⊢ vol m * … = vol m * (vol a * …)
  rw [← this, mul_right_comm, ← mul_assoc, vol_mul hμ hp, vol_mul hm ha]
  --> ⊢ vol (a * m / (a + m * s ^ 2) * (a + m * s ^ 2) / π) * … = vol (m * a / π) * F (a * m / (a + m * s ^ 2)) (‖D + s • Y‖ ^ 2)
  congr 2; /-> ⊢ a * m / (a + m * s ^ 2) * (a + m * s ^ 2) / π = m * a / π -/ field_simp

theorem Mean.shift {k : Space → ℝ} {F : ℝ → ℝ → ℝ} (hk : Mean k F) {a : ℝ} (ha : 0 < a) (A C : Space) :
    ∫ x, k (x - C) * gs a A x = vol a * F a (‖A - C‖ ^ 2) := by
  rw [← hk.eq a ha, ← integral_add_right_eq_self _ C]
  --> ⊢ ∫ (x : Space), k (x + C - C) * gs a A (x + C) ∂volume = ∫ (x : Space), k x * gs a (A - C) x
  simp [gs, sub_sub_eq_add_sub]

def ecg (p : ℝ) (P : Space) (q : ℝ) (Q : Space) (g : ℝ) (z : Space × Space) : ℝ :=
  gs p P z.1 * gs q Q z.2 * gs g z.2 z.1

theorem rapid_ecg {p q g : ℝ} (hp : 0 < p) (hq : 0 < q) (hg : 0 ≤ g) (P Q : Space) : Rapid (ecg p P q Q g) :=
  Rapid.mul_slow (g := fun z : Space × Space => gs g z.2 z.1) ((trial_gs hp P).rapid.tensor (trial_gs hq Q).rapid) (Slow.of_bounded (by unfold gs; fun_prop) 1 fun x => by
    --> ⊢ |gs g x.2 x.1| ≤ 1
    rw [abs_of_pos (gs_pos _ _ _), gs, exp_le_one_iff, neg_mul, neg_nonpos]; /-> ⊢ 0 ≤ g * ‖x.1 - x.2‖ ^ 2 -/ positivity)

theorem ecg_eq {p q g : ℝ} (hp : 0 < p + g) (P Q x y : Space) : ecg p P q Q g (x, y) =
    gs (p * g / (p + g)) P y * gs q Q y * gs (p + g) (P + (g / (p + g)) • (y - P)) x := by
  rw [ecg, mul_right_comm, gs_mul hp]; simp only [gs]; /-> ⊢ rexp (-(p * g / (p + g)) * ‖y - P‖ ^ 2) * rexp (-(p + g) * ‖x - (P + (g / (p + g)) • (y - P))‖ ^ 2) * rexp (-q * ‖y - Q‖ ^ 2) = rexp (-(p * g / (p + g)) * ‖y - P‖ ^ 2) * rexp (-q * ‖y - Q‖ ^ 2) * rexp (-(p + g) * ‖x - (P + (g / (p + g)) • (y - P))‖ ^ 2) -/ ring

theorem Mean.two {k : Space → ℝ} {F : ℝ → ℝ → ℝ} (hk : Mean k F) {p q g : ℝ} (hp : 0 < p) (hq : 0 < q) (hg : 0 ≤ g) (P Q : Space) :
    ∫ z : Space × Space, k (z.1 - z.2) * ecg p P q Q g z = vol ((p * q + g * (p + q)) / π) *
      exp (-(p * q / (p * q + g * (p + q))) * g * ‖Q - P‖ ^ 2) *
      F ((p * q + g * (p + q)) / (p + q)) ((p * q / (p * q + g * (p + q))) ^ 2 * ‖Q - P‖ ^ 2) := by
  have h1 : 0 < p + g := by positivity
  have h2 : 0 < p * g / (p + g) + q := by positivity
  rw [Measure.volume_eq_prod, integral_prod_symm _ (by exact ((hk.w.comp Onto.fst_sub_snd).mul_rapid (rapid_ecg hp hq hg P Q)).integrable)]
  --> ⊢ ∫ (y : Space) (x : Space), k ((x, y).1 - (x, y).2) * ecg p P q Q g (x, y) = …
  simp only [ecg_eq h1, mul_left_comm (k _), integral_const_mul, hk.shift h1]
  --> ⊢ ∫ (y : Space), gs (p * g / (p + g)) P y * gs q Q y * (vol (p + g) * F (p + g) (‖P + (g / (p + g)) • (y - P) - y‖ ^ 2)) = …
  simp only [gs_mul h2]
  --> ⊢ ∫ (y : Space), rexp (-(p * g / (p + g) * q / (p * g / (p + g) + q)) * ‖Q - P‖ ^ 2) * gs (p * g / (p + g) + q) (P + (q / (p * g / (p + g) + q)) • (Q - P)) y * … = …
  have e : ∀ y : Space, P + (g / (p + g)) • (y - P) - y = (1 - g / (p + g)) • P + (g / (p + g) - 1) • y := fun y => by module
  simp only [e, mul_mul_mul_comm (exp _) (gs _ _ _) (vol _), integral_const_mul, hk.conv h2 h1]
  --> ⊢ … * vol (p + g) * (vol (p * g / (p + g) + q) * F ((p * g / (p + g) + q) * (p + g) / (p * g / (p + g) + q + (p + g) * (g / (p + g) - 1) ^ 2)) (‖(1 - g / (p + g)) • P + (g / (p + g) - 1) • …‖ ^ 2)) = …
  rw [← mul_assoc, mul_assoc (exp _) (vol _), vol_mul h1 h2, mul_comm (exp _)]
  --> ⊢ vol ((p + g) * (p * g / (p + g) + q) / π) * … * … = …
  congr 1
  --> ⊢ vol ((p + g) * (p * g / (p + g) + q) / π) * rexp (-(p * g / (p + g) * q / (p * g / (p + g) + q)) * ‖Q - P‖ ^ 2) = vol ((p * q + g * (p + q)) / π) * rexp (-(p * q / (p * q + g * (p + q))) * g * ‖Q - P‖ ^ 2)
  · congr 2 <;> field_simp <;> ring
  --> ⊢ F ((p * g / (p + g) + q) * (p + g) / (p * g / (p + g) + q + (p + g) * (g / (p + g) - 1) ^ 2)) (‖(1 - g / (p + g)) • P + (g / (p + g) - 1) • (P + (q / (p * g / (p + g) + q)) • (Q - P))‖ ^ 2) = F ((p * q + g * (p + q)) / (p + q)) ((p * q / (p * q + g * (p + q))) ^ 2 * ‖Q - P‖ ^ 2)
  congr 1
  --> ⊢ (p * g / (p + g) + q) * (p + g) / … = (p * q + g * (p + q)) / (p + q)
  · rw [div_eq_div_iff (by positivity) (by positivity)]; field_simp; /-> ⊢ (p + g) * (p * g + (p + g) * q) * (p + q) = (p * q + g * (p + q)) * (p * g + (p + g) * q + (g - (p + g)) ^ 2) -/ ring
  --> ⊢ … ^ 2 = (p * q / (p * q + g * (p + q))) ^ 2 * ‖Q - P‖ ^ 2
  rw [show ∀ s t : ℝ, (1 - s) • P + (s - 1) • (P + t • (Q - P)) = ((s - 1) * t) • (Q - P) from fun s t => by module,
    norm_smul, mul_pow, norm_eq_abs, sq_abs]
  --> ⊢ ((g / (p + g) - 1) * (q / (p * g / (p + g) + q))) ^ 2 * ‖Q - P‖ ^ 2 = …
  field_simp; /-> ⊢ (g - (p + g)) ^ 2 * ‖Q - P‖ ^ 2 * (p * q + g * (p + q)) ^ 2 = p ^ 2 * (g * p + (p + g) * q) ^ 2 * ‖Q - P‖ ^ 2 -/ ring

end BB
end
end

-- Module BSpace
section
noncomputable section
namespace BB
open QM Finset Real
open Numerics (vol ferf LB la ldd lmu lpx ovl mS mT mC lsn mV rmn mR NX)

def OSm : Submodule ℝ (Space → ℝ) where
  carrier := {f | Orb f}
  add_mem' {f g} hf hg := ⟨by have := hf.trial; have := hg.trial; show Trial fun x => f x + g x; fun_prop, hf.diff.add hg.diff⟩
  zero_mem' := ⟨by show Trial fun _ : Space => (0 : ℝ); fun_prop, differentiable_const 0⟩
  smul_mem' c f hf := ⟨by have := hf.trial; show Trial fun x => c * f x; fun_prop, hf.diff.const_smul c⟩

def OS : Type := OSm
instance : AddCommGroup OS := inferInstanceAs (AddCommGroup OSm)
instance : Module ℝ OS := inferInstanceAs (Module ℝ OSm)
def OS.f (f : OS) (x : Space) : ℝ := f.1 x
def OS.mk (f : Space → ℝ) (h : Orb f) : OS := ⟨f, h⟩
theorem OS.orb (f : OS) : Orb f.f := f.2
@[fun_prop] theorem OS.trial (f : OS) : Trial f.f := f.orb.trial
@[fun_prop] theorem OS.rapid (f : OS) : Rapid f.f := f.trial.rapid
@[fun_prop] theorem OS.slow (f : OS) : Slow f.f := f.trial.slow
@[fun_prop] theorem OS.weight (f : OS) : Weight f.f := f.trial.weight
@[simp] theorem OS.add_f (f g : OS) : (f + g).f = fun x => f.f x + g.f x := rfl
@[simp] theorem OS.smul_f (c : ℝ) (f : OS) : (c • f).f = fun x => c * f.f x := rfl
@[simp] theorem OS.zero_f : (0 : OS).f = fun _ => 0 := rfl
def OS.ev (x : Space) : OS →ₗ[ℝ] ℝ := ⟨⟨fun f => f.f x, fun _ _ => rfl⟩, fun _ _ => rfl⟩
theorem OS.lin_f (n : ℕ) (c : ℕ → ℝ) (v : ℕ → OS) : (lin n c v).f = comb n c fun i => (v i).f :=
  funext fun x => linR (OS.ev x)

def RSm : Submodule ℝ (Space × Space → ℝ) where
  carrier := {f | Rapid f}
  add_mem' {f g} (hf : Rapid f) (hg : Rapid g) := by show Rapid fun x => f x + g x; fun_prop
  zero_mem' := by show Rapid fun _ : Space × Space => (0 : ℝ); fun_prop
  smul_mem' c f (hf : Rapid f) := by show Rapid fun x => c * f x; fun_prop

def RS : Type := RSm
instance : AddCommGroup RS := inferInstanceAs (AddCommGroup RSm)
instance : Module ℝ RS := inferInstanceAs (Module ℝ RSm)
def RS.f (f : RS) (x : Space × Space) : ℝ := f.1 x
theorem RS.rapid (f : RS) : Rapid f.f := f.2
@[simp] theorem RS.add_f (f g : RS) (x) : (f + g).f x = f.f x + g.f x := rfl
@[simp] theorem RS.smul_f (c : ℝ) (f : RS) (x) : (c • f).f x = c * f.f x := rfl
def RS.ev (x : Space × Space) : RS →ₗ[ℝ] ℝ := ⟨⟨fun f => f.f x, fun _ _ => rfl⟩, fun _ _ => rfl⟩

def tn0 (f g : OS) : RS := ⟨fun z => f.f z.1 * g.f z.2, f.rapid.tensor g.rapid⟩
def tn : OS →ₗ[ℝ] OS →ₗ[ℝ] RS := LinearMap.mk₂ ℝ tn0
  (fun f g h => Subtype.ext (funext fun z => add_mul (f.f z.1) (g.f z.1) (h.f z.2)))
  (fun c f g => Subtype.ext (funext fun z => mul_assoc c (f.f z.1) (g.f z.2)))
  (fun f g h => Subtype.ext (funext fun z => mul_add (f.f z.1) (g.f z.2) (h.f z.2)))
  (fun c f g => Subtype.ext (funext fun z => mul_left_comm (f.f z.1) c (g.f z.2)))
@[simp] theorem tn_f (f g : OS) (z) : (tn f g).f z = f.f z.1 * g.f z.2 := rfl

def mkB {V : Type} [AddCommGroup V] [Module ℝ V] (B : V → V → ℝ) (s : ∀ f g, B f g = B g f)
    (a : ∀ f g h, B (f + g) h = B f h + B g h) (m : ∀ (c : ℝ) f g, B (c • f) g = c * B f g) : BF V :=
  LinearMap.mk₂ ℝ B a m (fun f g h => by simp only [s f, a]) (fun c f g => by simp only [s f, m, smul_eq_mul])

variable {k : Space → ℝ}

theorem int1 (h : Weight k) (f g : OS) : Integrable fun x => k x * (f.f x * g.f x) := by
  have := f.rapid; have := g.rapid
  --> this✝ : Rapid f.f;  this : Rapid g.f
  generalize f.f = a, g.f = b at *; /-> a b : Space → ℝ;  this✝ : Rapid a;  this : Rapid b  ⊢ Integrable (fun x => k x * (a x * b x)) volume -/ fun_prop

theorem int2' (h : Weight k) {F : Space × Space → ℝ} (hF : Rapid F) : Integrable fun z : Space × Space => k (z.1 - z.2) * F z := by
  have : ∀ K : Space × Space → ℝ, Weight K → Integrable fun z => K z * F z := fun K hK => by fun_prop
  exact this _ (h.comp Onto.fst_sub_snd)

theorem int2 (h : Weight k) (f g : RS) : Integrable fun z : Space × Space => k (z.1 - z.2) * (f.f z * g.f z) :=
  int2' h (f.rapid.mul_slow g.rapid.slow)

open Classical in
def bW (k : Space → ℝ) : BF OS := if h : Weight k then mkB (fun f g => ∫ x, k x * (f.f x * g.f x))
  (fun f g => by simp only [mul_comm (f.f _)])
  (fun f g e => by simp only [OS.add_f, add_mul, mul_add]; /-> ⊢ ∫ (x : Space), k x * (f.f x * e.f x) + k x * (g.f x * e.f x) = (∫ (x : Space), k x * (f.f x * e.f x)) + ∫ (x : Space), k x * (g.f x * e.f x) -/ exact integral_add (int1 h _ _) (int1 h _ _))
  (fun c f g => by simp only [OS.smul_f, ← integral_const_mul]; congr 1; ext; ring) else 0

open Classical in
def rW (k : Space → ℝ) : BF RS := if h : Weight k then mkB (fun f g => ∫ z : Space × Space, k (z.1 - z.2) * (f.f z * g.f z))
  (fun f g => by simp only [mul_comm (f.f _)])
  (fun f g e => by simp only [RS.add_f, add_mul, mul_add]; /-> ⊢ ∫ (z : Space × Space), k (z.1 - z.2) * (f.f z * e.f z) + k (z.1 - z.2) * (g.f z * e.f z) = (∫ (z : Space × Space), k (z.1 - z.2) * (f.f z * e.f z)) + ∫ (z : Space × Space), k (z.1 - z.2) * (g.f z * e.f z) -/ exact integral_add (int2 h _ _) (int2 h _ _))
  (fun c f g => by simp only [RS.smul_f, ← integral_const_mul]; congr 1; funext z; ring) else 0

theorem bW_eq (h : Weight k) (f g : OS) : bW k f g = ∫ x, k x * (f.f x * g.f x) := by rw [bW, dif_pos h]; /-> ⊢ ((mkB (fun f g => ∫ (x : Space), k x * (f.f x * g.f x)) ⋯ ⋯ ⋯) f) g = ∫ (x : Space), k x * (f.f x * g.f x) -/ rfl
theorem rW_eq (h : Weight k) (f g : RS) : rW k f g = ∫ z : Space × Space, k (z.1 - z.2) * (f.f z * g.f z) := by rw [rW, dif_pos h]; /-> ⊢ ((mkB (fun f g => …) ⋯ ⋯ ⋯) f) g = ∫ (z : Space × Space), k (z.1 - z.2) * (f.f z * g.f z) -/ rfl
theorem bW_comm (k) (f g : OS) : bW k f g = bW k g f := by
  by_cases h : Weight k
  --> h : Weight k
  · simp only [bW_eq h, mul_comm (f.f _)]
  --> h : ¬Weight k
  · simp [bW, h]
theorem rW_comm (k) (f g : RS) : rW k f g = rW k g f := by
  by_cases h : Weight k
  --> h : Weight k
  · simp only [rW_eq h, mul_comm (f.f _)]
  --> h : ¬Weight k
  · simp [rW, h]

theorem w_const (c : ℝ) : Weight fun _ : Space => c := by fun_prop
def bS : BF OS := bW fun _ => 1
def rS : BF RS := rW fun _ => 1
theorem bS_eq (f g : OS) : bS f g = ∫ x, f.f x * g.f x := by simp only [bS, bW_eq (w_const 1), one_mul]
theorem bS_comm (f g : OS) : bS f g = bS g f := bW_comm _ f g
theorem int0 (f g : OS) : Integrable fun x => f.f x * g.f x := (f.rapid.mul_slow g.slow).integrable
theorem rS_tn (f g f' g' : OS) : rS (tn f g) (tn f' g') = bS f f' * bS g g' := by
  simp only [rS, rW_eq (w_const 1), bS_eq, ← integral_prod_mul, tn_f]
  --> ⊢ ∫ (z : Space × Space), 1 * (f.f z.1 * g.f z.2 * (f'.f z.1 * g'.f z.2)) = ∫ (z : Space × Space), f.f z.1 * f'.f z.1 * (g.f z.2 * g'.f z.2) ∂volume.prod volume
  congr 1; funext z; /-> z : Space × Space  ⊢ 1 * (f.f z.1 * g.f z.2 * (f'.f z.1 * g'.f z.2)) = f.f z.1 * f'.f z.1 * (g.f z.2 * g'.f z.2) -/ ring

def bT : BF OS := mkB (fun f g => form₁ (fun _ => 0) f.f g.f) (fun f g => by apply form₁_comm)
  (fun f g h => form₁_add (w_const 0) f.trial g.trial h.trial) (fun c f g => by apply form₁_const_mul)
theorem bT_eq (f g : OS) : bT f g = form₁ (fun _ => 0) f.f g.f := rfl
theorem bT_comm (f g : OS) : bT f g = bT g f := by simp only [bT_eq]; /-> ⊢ form₁ (fun x => 0) f.f g.f = form₁ (fun x => 0) g.f f.f -/ apply form₁_comm
theorem form_os (h : Weight k) (f g : OS) : form₁ k f.f g.f = bT f g + bW k f g := by
  simp [bT_eq, bW_eq h, form₁_eq h f.trial g.trial, form₁_eq (w_const 0) f.trial g.trial]
theorem bT_self (f : OS) : bT f f = (∫ x, gradSq f.f x) / 2 := by simp [bT_eq, form₁_self (w_const 0) f.trial]

def cou (f g : Space → ℝ) : ℝ := (∫ z : Space × Space, ‖z.1 - z.2‖⁻¹ * (f z.1 * g z.2)) / (2 * π)
theorem int_swap (F : Space × Space → ℝ) : ∫ z : Space × Space, F z = ∫ z : Space × Space, F (z.2, z.1) := (integral_prod_swap F).symm
def bC : BF OS := mkB (fun f g => cou f.f g.f)
  (fun f g => by simp only [cou]; rw [int_swap]; congr 2; funext z; rw [norm_sub_rev]; /-> z : Space × Space  ⊢ ‖(z.2, z.1).2 - (z.2, z.1).1‖⁻¹ * (f.f (z.2, z.1).1 * g.f (z.2, z.1).2) = ‖z.1 - z.2‖⁻¹ * (g.f z.1 * f.f z.2) -/ ring)
  (fun f g e => by
    --> ⊢ cou (f + g).f e.f = cou f.f e.f + cou g.f e.f
    simp only [cou, OS.add_f, add_mul, mul_add]
    --> ⊢ (∫ (z : Space × Space), ‖z.1 - z.2‖⁻¹ * (f.f z.1 * e.f z.2) + ‖z.1 - z.2‖⁻¹ * (g.f z.1 * e.f z.2)) / (2 * π) = (∫ (z : Space × Space), ‖z.1 - z.2‖⁻¹ * (f.f z.1 * e.f z.2)) / (2 * π) + (∫ (z : Space × Space), ‖z.1 - z.2‖⁻¹ * (g.f z.1 * e.f z.2)) / (2 * π)
    rw [integral_add (int2' mean_inv.w (f.rapid.tensor e.rapid)) (int2' mean_inv.w (g.rapid.tensor e.rapid)), add_div])
  (fun c f g => by simp only [cou, OS.smul_f, ← mul_div_assoc, ← integral_const_mul]; congr 2; funext z; /-> z : Space × Space  ⊢ ‖z.1 - z.2‖⁻¹ * (c * f.f z.1 * g.f z.2) = c * (‖z.1 - z.2‖⁻¹ * (f.f z.1 * g.f z.2)) -/ ring)
theorem bC_eq (f g : OS) : bC f g = cou f.f g.f := rfl
theorem bC_comm (f g : OS) : bC f g = bC g f := by
  simp only [bC_eq, cou]; rw [int_swap]; congr 2; funext z; rw [norm_sub_rev]; ring
theorem bC_eq' (f g : OS) : bC f g = (∫ x, ∫ y, f.f x * g.f y / ‖x - y‖) / (2 * π) := by
  rw [bC_eq, cou]; congr 1
  --> ⊢ ∫ (z : Space × Space), ‖z.1 - z.2‖⁻¹ * (f.f z.1 * g.f z.2) = ∫ (x : Space) (y : Space), f.f x * g.f y / ‖x - y‖
  refine (integral_prod _ (int2' mean_inv.w (f.rapid.tensor g.rapid))).trans ?_
  --> ⊢ ∫ (x : Space) (y : Space), ‖(x, y).1 - (x, y).2‖⁻¹ * (f.f (x, y).1 * g.f (x, y).2) = …
  simp only [inv_mul_eq_div]
theorem bC_nonneg (f : OS) : 0 ≤ bC f f := by
  rw [bC_eq']
  --> ⊢ 0 ≤ (∫ (x : Space) (y : Space), f.f x * f.f y / ‖x - y‖) / (2 * π)
  exact div_nonneg (coulomb_self_nonneg f.rapid.integrable (Electrostatics.integrable f.rapid f.rapid)) (by positivity)

theorem poisson_test (ρ w : OS) (hw : Test w.f) : 2 * bS ρ w ≤ bT w w + bC ρ ρ := by
  let l : OS := OS.mk (lap w.f) ⟨hw.lap.trial, hw.lap.differentiable⟩
  have el : l.f = lap w.f := rfl
  have h1 : ∀ f, bC f l = -2 * bS f w := fun f => by
    --> f : OS  ⊢ (bC f) l = -2 * (bS f) w
    simp only [bC_eq', bS_eq, el, mul_div_assoc, integral_const_mul, fund hw, mul_left_comm (f.f _)]
    --> ⊢ -4 * π * ((∫ (a : Space), f.f a * w.f a) / (2 * π)) = -2 * ∫ (x : Space), f.f x * w.f x
    field_simp; /-> ⊢ -(4 * ∫ (a : Space), f.f a * w.f a) = -((∫ (a : Space), f.f a * w.f a) * 2 ^ 2) -/ ring
  have h2 : bT w w = -bS l w / 2 := by
    have := green₁ (h := fun x => -1 / 2 * l.f x) ∅ (w_const 0) w.trial w.trial ((-1 / 2 : ℝ) • l).weight
      (fun x _ => (hw.smooth.of_le (by norm_cast)).contDiffAt) (fun x _ => by rw [el]; /-> x : Space;  x✝ : x ∉ ∅  ⊢ -lap w.f x / 2 + 0 * w.f x = -1 / 2 * lap w.f x -/ ring)
    --> this : form₁ (fun x => 0) w.f w.f = ∫ (x : Space), -1 / 2 * l.f x * w.f x
    simp only [bT_eq, this, bS_eq, mul_assoc, integral_const_mul]; /-> ⊢ -1 / 2 * ∫ (a : Space), l.f a * w.f a = (-∫ (x : Space), l.f x * w.f x) / 2 -/ ring
  have := bC_nonneg (ρ + (1 / 2 : ℝ) • l)
  --> this : 0 ≤ (bC (ρ + (1 / 2) • l)) (ρ + (1 / 2) • l)
  simp only [map_add, map_smul, LinearMap.add_apply, LinearMap.smul_apply, smul_eq_mul, bC_comm l ρ, h1] at this
  --> this : 0 ≤ (bC ρ) ρ + 1 / 2 * (-2 * (bS ρ) w) + 1 / 2 * (-2 * (bS ρ) w + 1 / 2 * (-2 * (bS l) w))
  linarith

theorem poisson (ρ w : OS) : 2 * bS ρ w ≤ bT w w + bC ρ ρ := by
  rw [← sub_le_iff_le_add']
  --> ⊢ 2 * (bS ρ) w - (bT w) w ≤ (bC ρ) ρ
  refine le_of_forall_gt_imp_ge_of_dense fun c hc => ?_
  --> c : ℝ;  hc : (bC ρ) ρ < c  ⊢ 2 * (bS ρ) w - (bT w) w ≤ c
  have c0 : 0 < c := (bC_nonneg ρ).trans_lt hc
  have := Trial.le_form₁ (s := ({0} : Finset ℕ)) (u := fun _ => ρ.f) (c := fun _ => -c⁻¹) (e := 0) w.trial (w_const 0) (fun _ _ => ρ.weight) fun g hg => by
    --> g : Space → ℝ;  hg : Test g
    --> ⊢ (0 * ∫ (x : Space), g x ^ 2) - ∑ a ∈ {0}, -c⁻¹ * (∫ (x : Space), ρ.f x * g x) ^ 2 ≤ form₁ (fun x => 0) g g
    obtain ⟨g, rfl⟩ : ∃ g' : OS, g'.f = g := ⟨OS.mk g ⟨hg.trial, hg.differentiable⟩, rfl⟩
    --> ⊢ (0 * ∫ (x : Space), g.f x ^ 2) - ∑ a ∈ {0}, -c⁻¹ * (∫ (x : Space), ρ.f x * g.f x) ^ 2 ≤ form₁ (fun x => 0) g.f g.f
    simp only [sum_singleton, ← bS_eq, ← bT_eq]
    --> ⊢ (0 * ∫ (x : Space), g.f x ^ 2) - -c⁻¹ * (bS ρ) g ^ 2 ≤ (bT g) g
    obtain ⟨t, ht⟩ : ∃ t, bS ρ g = c * t := ⟨bS ρ g / c, by field_simp⟩
    have := poisson_test (t • ρ) g hg
    --> this : 2 * (bS (t • ρ)) g ≤ (bT g) g + (bC (t • ρ)) (t • ρ)
    simp only [map_smul, LinearMap.smul_apply, smul_eq_mul, ht] at this ⊢
    --> this : 2 * (t * (c * t)) ≤ (bT g) g + t * (t * (bC ρ) ρ)
    --> ⊢ (0 * ∫ (x : Space), g.f x ^ 2) - -c⁻¹ * (c * t) ^ 2 ≤ (bT g) g
    have e : -c⁻¹ * (c * t) ^ 2 = -c * t ^ 2 := by field_simp
    nlinarith [sq_nonneg t]
  --> this : (0 * ∫ (x : Space), w.f x ^ 2) - ∑ a ∈ {0}, -c⁻¹ * (∫ (x : Space), ρ.f x * w.f x) ^ 2 ≤ form₁ (fun x => 0) w.f w.f
  simp only [sum_singleton, ← bS_eq, ← bT_eq] at this
  --> this : (0 * ∫ (x : Space), w.f x ^ 2) - -c⁻¹ * (bS ρ) w ^ 2 ≤ (bT w) w
  have e : c⁻¹ * (bS ρ w - c) ^ 2 = c⁻¹ * bS ρ w ^ 2 - 2 * bS ρ w + c := by field_simp; /-> ⊢ ((bS ρ) w - c) ^ 2 = (bS ρ) w * ((bS ρ) w - c * 2) + c ^ 2 -/ ring
  have p : 0 ≤ c⁻¹ * (bS ρ w - c) ^ 2 := by positivity
  linarith

theorem bT_nonneg (w : OS) : 0 ≤ bT w w := by simpa using poisson 0 w

def pt (x : ℕ → ℝ) : Space := !₂[x 0, x 1, x 2]
theorem pt_dist (x y : ℕ → ℝ) : ‖pt x - pt y‖ ^ 2 = ∑ d ∈ range 3, (x d - y d) ^ 2 := by
  simp [EuclideanSpace.norm_sq_eq, Fin.sum_univ_three, pt, sum_range_succ]
theorem pt_surj (x : Space) : ∃ y, x = pt y :=
  ⟨fun d => if d = 0 then x 0 else if d = 1 then x 1 else x 2, by ext i; fin_cases i <;> simp [pt]⟩

theorem la_pos (i : ℕ) : 0 < la i := by unfold la; split_ifs with h; /-> h : 0 < LB i 3  ⊢ 0 < LB i 3 -/ exacts [h, one_pos]
def lob (i : ℕ) : OS := OS.mk (gs (la i) (pt (LB i))) ⟨trial_gs (la_pos i) _, by apply diff_gs⟩
theorem lob_f (i : ℕ) : (lob i).f = gs (la i) (pt (LB i)) := rfl
theorem pe_pos (i j : ℕ) : 0 < la i + la j := add_pos (la_pos i) (la_pos j)
theorem lob_mul (i j : ℕ) (x : Space) : (lob i).f x * (lob j).f x = exp (-lmu i j * ldd i j) * gs (la i + la j) (pt (lpx i j)) x := by
  rw [lob_f, lob_f, gs_mul (pe_pos i j), pt_dist]
  --> ⊢ rexp (-(la i * la j / (la i + la j)) * ∑ d ∈ range 3, (LB j d - LB i d) ^ 2) * gs (la i + la j) (pt (LB i) + (la j / (la i + la j)) • (pt (LB j) - pt (LB i))) x = …
  congr 2
  --> ⊢ pt (LB i) + (la j / (la i + la j)) • (pt (LB j) - pt (LB i)) = pt (lpx i j)
  ext d; /-> d : Fin 3  ⊢ (pt (LB i) + (la j / (la i + la j)) • (pt (LB j) - pt (LB i))).ofLp d = (pt (lpx i j)).ofLp d -/ fin_cases d <;> simp [pt, lpx]

theorem mS_def (i j : ℕ) : mS i j = exp (-lmu i j * ldd i j) * vol (la i + la j) := rfl

theorem lob_mean {F : ℝ → ℝ → ℝ} (h : Mean k F) (C : ℕ → ℝ) (i j : ℕ) :
    ∫ x, k (x - pt C) * ((lob i).f x * (lob j).f x) = mS i j * F (la i + la j) (∑ d ∈ range 3, (lpx i j d - C d) ^ 2) := by
  simp only [lob_mul, mul_left_comm (k _), integral_const_mul, h.shift (pe_pos i j), pt_dist, mS_def, mul_assoc]

theorem mS_eq (i j : ℕ) : mS i j = bS (lob i) (lob j) := by
  simp only [bS_eq, lob_mul, integral_const_mul, int_gs (pe_pos i j), mS_def]

def kV (a : ℕ) (x : Space) : ℝ := ‖x - pt (NX a)‖⁻¹
def kR (a : ℕ) (x : Space) : ℝ := ‖x - pt (NX a)‖
@[fun_prop] theorem w_kV (a : ℕ) : Weight (kV a) := mean_inv.w.comp (A := fun x : Space => x - pt (NX a)) (by fun_prop)
@[fun_prop] theorem w_kR (a : ℕ) : Weight (kR a) := mean_r.w.comp (A := fun x : Space => x - pt (NX a)) (by fun_prop)
theorem mV_eq (a i j : ℕ) : mV a i j = bW (kV a) (lob i) (lob j) := by
  rw [bW_eq (w_kV a)]; /-> ⊢ mV a i j = ∫ (x : Space), kV a x * ((lob i).f x * (lob j).f x) -/ exact (lob_mean mean_inv (NX a) i j).symm
theorem mR_eq (a i j : ℕ) : mR a i j = bW (kR a) (lob i) (lob j) := by
  rw [bW_eq (w_kR a)]; /-> ⊢ mR a i j = ∫ (x : Space), kR a x * ((lob i).f x * (lob j).f x) -/ exact (lob_mean mean_r (NX a) i j).symm

theorem mT_eq (i j : ℕ) : mT i j = bT (lob i) (lob j) := by
  have w : Weight fun x : Space => ‖x - pt (LB i)‖ ^ 2 := mean_sq.w.comp (A := fun x : Space => x - pt (LB i)) (by fun_prop)
  have w' : Weight fun x : Space => (3 * la i - 2 * la i ^ 2 * ‖x - pt (LB i)‖ ^ 2) * (lob i).f x := by
    have s : Slow fun x : Space => 3 * la i - 2 * la i ^ 2 * ‖x - pt (LB i)‖ ^ 2 := by fun_prop
    simpa only [mul_comm ((lob i).f _)] using ((lob i).rapid.mul_slow s).weight
  have := green₁ ∅ (w_const 0) (lob i).trial (lob j).trial w'
      (fun x _ => by rw [lob_f]; unfold gs; /-> x : Space;  x✝ : x ∉ ∅  ⊢ ContDiffAt ℝ 2 (fun x => rexp (-la i * ‖x - pt (LB i)‖ ^ 2)) x -/ exact ((contDiff_const.mul ((contDiff_id.sub contDiff_const).norm_sq ℝ)).exp).contDiffAt)
      (fun x _ => by rw [lob_f, lap_gs]; /-> x : Space;  x✝ : x ∉ ∅  ⊢ -((4 * la i ^ 2 * ‖x - pt (LB i)‖ ^ 2 - 6 * la i) * gs (la i) (pt (LB i)) x) / 2 + 0 * gs (la i) (pt (LB i)) x = (3 * la i - 2 * la i ^ 2 * ‖x - pt (LB i)‖ ^ 2) * gs (la i) (pt (LB i)) x -/ ring)
  --> this : form₁ (fun x => 0) (lob i).f (lob j).f = ∫ (x : Space), (3 * la i - 2 * la i ^ 2 * ‖x - pt (LB i)‖ ^ 2) * (lob i).f x * (lob j).f x
  have e : ∀ x, (3 * la i - 2 * la i ^ 2 * ‖x - pt (LB i)‖ ^ 2) * (lob i).f x * (lob j).f x =
    3 * la i * ((lob i).f x * (lob j).f x) - 2 * la i ^ 2 * (‖x - pt (LB i)‖ ^ 2 * ((lob i).f x * (lob j).f x)) := fun x => by ring
  simp only [bT_eq, this, e]
  --> ⊢ mT i j = ∫ (x : Space), 3 * la i * ((lob i).f x * (lob j).f x) - 2 * la i ^ 2 * (‖x - pt (LB i)‖ ^ 2 * ((lob i).f x * (lob j).f x))
  rw [integral_sub ((int0 _ _).const_mul _) ((int1 w _ _).const_mul _), integral_const_mul, integral_const_mul, ← bS_eq, ← mS_eq, lob_mean mean_sq]
  --> ⊢ mT i j = 3 * la i * mS i j - 2 * la i ^ 2 * (mS i j * (∑ d ∈ range 3, (lpx i j d - LB i d) ^ 2 + 3 * (0.5 / (la i + la j))))
  have := pe_pos i j
  --> this : 0 < la i + la j
  simp only [mT, lmu, ldd, lpx, sum_range_succ, sum_range_zero]
  field_simp; ring

theorem Mean.pair {F : ℝ → ℝ → ℝ} (h : Mean k F) {p q : ℝ} (hp : 0 < p) (hq : 0 < q) (P Q : ℕ → ℝ) :
    ∫ z : Space × Space, k (z.1 - z.2) * (gs p (pt P) z.1 * gs q (pt Q) z.2) = vol (p * q / π) * F (p * q / (p + q)) (∑ d ∈ range 3, (Q d - P d) ^ 2) := by
  have := h.two hp hq le_rfl (pt P) (pt Q)
  --> this : ∫ (z : Space × Space), k (z.1 - z.2) * ecg p (pt P) q (pt Q) 0 z = vol ((p * q + 0 * (p + q)) / π) * rexp (-(p * q / (p * q + 0 * (p + q))) * 0 * ‖pt Q - pt P‖ ^ 2) * F ((p * q + 0 * (p + q)) / (p + q)) ((p * q / (p * q + 0 * (p + q))) ^ 2 * ‖pt Q - pt P‖ ^ 2)
  have e : ∀ x y, gs 0 x y = 1 := by simp [gs]
  simpa [ecg, e, pt_dist, hp.ne', hq.ne'] using this

theorem mC_eq (i j : ℕ) : mC i j = bC (lob i) (lob j) := by
  rw [bC_eq, cou, lob_f, lob_f, mean_inv.pair (la_pos i) (la_pos j)]; /-> ⊢ mC i j = vol (la i * la j / π) * ferf (la i * la j / (la i + la j)) (∑ d ∈ range 3, (LB j d - LB i d) ^ 2) / (2 * π) -/ rfl

theorem lob_two {F : ℝ → ℝ → ℝ} (h : Mean k F) (i j a b : ℕ) : rW k (tn (lob i) (lob a)) (tn (lob j) (lob b)) =
    mS i j * mS a b * F ((la i + la j) * (la a + la b) / (la i + la j + (la a + la b))) (∑ d ∈ range 3, (lpx a b d - lpx i j d) ^ 2) := by
  have e : ∀ z : Space × Space, k (z.1 - z.2) * ((lob i).f z.1 * (lob a).f z.2 * ((lob j).f z.1 * (lob b).f z.2)) =
      (exp (-lmu i j * ldd i j) * exp (-lmu a b * ldd a b)) * (k (z.1 - z.2) * (gs (la i + la j) (pt (lpx i j)) z.1 * gs (la a + la b) (pt (lpx a b)) z.2)) := fun z => by
    --> z : Space × Space
    --> ⊢ k (z.1 - z.2) * ((lob i).f z.1 * (lob a).f z.2 * ((lob j).f z.1 * (lob b).f z.2)) = rexp (-lmu i j * ldd i j) * rexp (-lmu a b * ldd a b) * (k (z.1 - z.2) * (gs (la i + la j) (pt (lpx i j)) z.1 * gs (la a + la b) (pt (lpx a b)) z.2))
    rw [mul_mul_mul_comm, lob_mul, lob_mul]; /-> ⊢ k (z.1 - z.2) * (rexp (-lmu i j * ldd i j) * gs (la i + la j) (pt (lpx i j)) z.1 * (rexp (-lmu a b * ldd a b) * gs (la a + la b) (pt (lpx a b)) z.2)) = … -/ ring
  simp only [rW_eq h.w, tn_f, e, integral_const_mul, h.pair (pe_pos i j) (pe_pos a b), mS_def]
  --> ⊢ rexp (-lmu i j * ldd i j) * rexp (-lmu a b * ldd a b) * (vol ((la i + la j) * (la a + la b) / π) * …) = rexp (-lmu i j * ldd i j) * vol (la i + la j) * (rexp (-lmu a b * ldd a b) * vol (la a + la b)) * F ((la i + la j) * (la a + la b) / (la i + la j + (la a + la b))) (∑ d ∈ range 3, (lpx a b d - lpx i j d) ^ 2)
  have := pe_pos i j; have := pe_pos a b
  --> this✝ : 0 < la i + la j;  this : 0 < la a + la b
  have v : vol (la i + la j) * vol (la a + la b) = vol ((la i + la j) * (la a + la b) / π) := by apply vol_mul <;> positivity
  rw [← v]; /-> ⊢ … * (vol (la i + la j) * vol (la a + la b) * …) = … -/ ring

def bE (k : Space → ℝ) (f' g' : OS) : BF OS := (rW k).compl₁₂ (tn.flip f') (tn.flip g')
theorem bE_eq (f' g' f g : OS) : bE k f' g' f g = rW k (tn f f') (tn g g') := rfl
theorem bE_comm (h : Weight k) (f' g' f g : OS) : bE k f' g' f g = bE k f' g' g f := by
  simp only [bE_eq, rW_eq h, tn_f]; congr 1; funext z; /-> z : Space × Space  ⊢ k (z.1 - z.2) * (f.f z.1 * f'.f z.2 * (g.f z.1 * g'.f z.2)) = k (z.1 - z.2) * (g.f z.1 * f'.f z.2 * (f.f z.1 * g'.f z.2)) -/ ring
theorem bE_swap (h : Weight k) (s : ∀ x y : Space, k (x - y) = k (y - x)) (f' g' f g : OS) : bE k f' g' f g = bE k f g f' g' := by
  simp only [bE_eq, rW_eq h, tn_f]; rw [int_swap]; congr 1; funext z; rw [s]; /-> z : Space × Space  ⊢ k ((z.2, z.1).2 - (z.2, z.1).1) * (f.f (z.2, z.1).1 * f'.f (z.2, z.1).2 * (g.f (z.2, z.1).1 * g'.f (z.2, z.1).2)) = k (z.1 - z.2) * (f'.f z.1 * f.f z.2 * (g'.f z.1 * g.f z.2)) -/ ring

theorem lob_gauss (n : ℕ) (c g : ℕ → ℝ) (C : ℕ → ℕ → ℝ) (hg : ∀ t, 0 < g t) (i j : ℕ) :
    bW (fun x => ∑ t ∈ range n, c t * gs (g t) (pt (C t)) x) (lob i) (lob j) =
      exp (-lmu i j * ldd i j) * ∑ t ∈ range n, c t * ovl (g t) (la i + la j) (∑ d ∈ range 3, (lpx i j d - C t d) ^ 2) := by
  have r := fun t => (trial_gs (hg t) (pt (C t))).rapid
  --> r : ∀ (t : ℕ), Rapid (gs (g t) (pt (C t)))
  refine (bW_eq (rapid_comb r n c).weight _ _).trans ?_
  --> ⊢ ∫ (x : Space), comb n c (fun i => gs (g i) (pt (C i))) x * ((lob i).f x * (lob j).f x) = …
  simp only [comb, sum_mul, mul_assoc]
  --> ⊢ ∫ (x : Space), ∑ x_1 ∈ range n, c x_1 * (gs (g x_1) (pt (C x_1)) x * ((lob i).f x * (lob j).f x)) = …
  rw [integral_finsetSum _ fun t _ => (int1 (r t).weight _ _).const_mul _, mul_sum]
  --> ⊢ ∑ i_1 ∈ range n, ∫ (a : Space), c i_1 * (gs (g i_1) (pt (C i_1)) a * ((lob i).f a * (lob j).f a)) = ∑ i_1 ∈ range n, rexp (-lmu i j * ldd i j) * (c i_1 * ovl (g i_1) (la i + la j) (∑ d ∈ range 3, (lpx i j d - C i_1 d) ^ 2))
  refine sum_congr rfl fun t _ => ?_
  --> t : ℕ;  x✝ : t ∈ range n
  --> ⊢ ∫ (a : Space), c t * (gs (g t) (pt (C t)) a * ((lob i).f a * (lob j).f a)) = rexp (-lmu i j * ldd i j) * (c t * ovl (g t) (la i + la j) (∑ d ∈ range 3, (lpx i j d - C t d) ^ 2))
  have p := add_pos (hg t) (pe_pos i j)
  --> p : 0 < g t + (la i + la j)
  simp only [lob_mul, mul_left_comm (gs (g t) _ _), gs_mul p, integral_const_mul, int_gs p, pt_dist, ovl]; /-> ⊢ c t * (rexp (-lmu i j * ldd i j) * (rexp (-(g t * (la i + la j) / (g t + (la i + la j))) * ∑ d ∈ range 3, (lpx i j d - C t d) ^ 2) * vol (g t + (la i + la j)))) = rexp (-lmu i j * ldd i j) * (c t * (rexp (-(g t * (la i + la j) / (g t + (la i + la j))) * ∑ d ∈ range 3, (lpx i j d - C t d) ^ 2) * vol (g t + (la i + la j)))) -/ ring

theorem ae_ne' (c : Space) : ∀ᵐ x : Space, x ≠ c := by simp [ae_iff]

theorem kV_ge (a : ℕ) (ρ f : OS) : 2 * bS ρ f ≤ bW (kV a) f f + bW (kR a) ρ ρ := by
  rw [bS_eq, bW_eq (w_kV a), bW_eq (w_kR a), ← integral_add (int1 (w_kV a) _ _) (int1 (w_kR a) _ _), ← integral_const_mul]
  --> ⊢ ∫ (a : Space), 2 * (ρ.f a * f.f a) ≤ ∫ (a_1 : Space), kV a a_1 * (f.f a_1 * f.f a_1) + kR a a_1 * (ρ.f a_1 * ρ.f a_1)
  refine integral_mono_ae ((int0 _ _).const_mul _) ((int1 (w_kV a) _ _).add (int1 (w_kR a) _ _)) ?_
  --> ⊢ (fun a => 2 * (ρ.f a * f.f a)) ≤ᵐ[volume] fun a_1 => …
  filter_upwards [ae_ne' (pt (NX a))] with x hx
  --> x : Space;  hx : x ≠ pt (NX a)
  --> ⊢ 2 * (ρ.f x * f.f x) ≤ kV a x * (f.f x * f.f x) + kR a x * (ρ.f x * ρ.f x)
  have p : 0 < ‖x - pt (NX a)‖ := norm_pos_iff.2 (sub_ne_zero.2 hx)
  simp only [kV, kR]
  --> ⊢ 2 * (ρ.f x * f.f x) ≤ ‖x - pt (NX a)‖⁻¹ * (f.f x * f.f x) + ‖x - pt (NX a)‖ * (ρ.f x * ρ.f x)
  generalize ‖x - pt (NX a)‖ = r at p
  --> r : ℝ;  p : 0 < r  ⊢ 2 * (ρ.f x * f.f x) ≤ r⁻¹ * (f.f x * f.f x) + r * (ρ.f x * ρ.f x)
  field_simp
  --> ⊢ 2 * ρ.f x * f.f x * r ≤ f.f x ^ 2 + ρ.f x ^ 2 * r ^ 2
  nlinarith [sq_nonneg (f.f x - r * ρ.f x)]

theorem w_sq (R : Space) : Weight fun x : Space => 1 / ‖x - R‖ ^ 2 := by fun_prop

theorem hardy_os (R : Space) (f : OS) : bW (fun x => 1 / ‖x - R‖ ^ 2) f f ≤ 8 * bT f f := by
  have w : Weight fun x : Space => -1 / 8 * (1 / ‖x - R‖ ^ 2) := by fun_prop
  have := Trial.le_form₁ (s := (∅ : Finset ℕ)) (u := fun _ _ => 0) (c := fun _ => 0) (e := 0) f.trial w (by simp) fun g hg => by
    --> g : Space → ℝ;  hg : Test g
    --> ⊢ (0 * ∫ (x : Space), g x ^ 2) - ∑ a ∈ ∅, 0 * (∫ (x : Space), 0 * g x) ^ 2 ≤ form₁ (fun x => -1 / 8 * (1 / ‖x - R‖ ^ 2)) g g
    have := hardy hg R
    --> this : ∫ (x : Space), 1 / ‖x - R‖ ^ 2 * g x ^ 2 ≤ 4 * ∫ (x : Space), gradSq g x
    simp only [form₁_self w hg.trial, mul_assoc, integral_const_mul, sum_empty]; /-> ⊢ (0 * ∫ (x : Space), g x ^ 2) - 0 ≤ (∫ (x : Space), gradSq g x) / 2 + -1 / 8 * ∫ (a : Space), 1 / ‖a - R‖ ^ 2 * g a ^ 2 -/ linarith
  --> this : (0 * ∫ (x : Space), f.f x ^ 2) - ∑ a ∈ ∅, 0 * (∫ (x : Space), 0 * f.f x) ^ 2 ≤ form₁ (fun x => -1 / 8 * (1 / ‖x - R‖ ^ 2)) f.f f.f
  simp only [form₁_self w f.trial, mul_assoc, integral_const_mul, sum_empty] at this
  --> this : (0 * ∫ (x : Space), f.f x ^ 2) - 0 ≤ (∫ (x : Space), gradSq f.f x) / 2 + -1 / 8 * ∫ (a : Space), 1 / ‖a - R‖ ^ 2 * f.f a ^ 2
  simp only [bW_eq (w_sq R), bT_self, ← sq]; /-> ⊢ ∫ (x : Space), 1 / ‖x - R‖ ^ 2 * f.f x ^ 2 ≤ 8 * ((∫ (x : Space), gradSq f.f x) / 2) -/ linarith

theorem poincare_os (i : ℕ) (f : OS) : la i * bW (lob i).f f f ≤ (∫ x, (lob i).f x * gradSq f.f x) / 2 + la i / vol (la i) * bS (lob i) f ^ 2 := by
  have ha := la_pos i
  --> ha : 0 < la i
  have := gaussian_poincare ha (pt (LB i)) 1 f.trial
  --> this : (2 * la i * ↑1 * ∫ (x : Space), rexp (-la i * ‖x - pt (LB i)‖ ^ 2) * f.f x ^ 2) - ∑ m ∈ shellsBelow 1, 2 * la i * (↑1 - ↑(m 0) - ↑(m 1) - ↑(m 2)) * (∫ (x : Space), oscillatorState (fun x => la i) (pt (LB i)) m x * rexp (-(la i / 2) * ‖x - pt (LB i)‖ ^ 2) * f.f x) ^ 2 ≤ ∫ (x : Space), rexp (-la i * ‖x - pt (LB i)‖ ^ 2) * gradSq f.f x
  have s : shellsBelow 1 = {fun _ => 0} := by
    ext m; rw [mem_shellsBelow, mem_singleton, funext_iff]; /-> m : Fin 3 → ℕ  ⊢ m 0 + m 1 + m 2 < 1 ↔ ∀ (x : Fin 3), m x = 0 -/ simp [Fin.forall_fin_succ, and_assoc]
  --> s : shellsBelow 1 = {fun x => 0}
  have e : ∀ x, oscillatorState (fun _ => la i) (pt (LB i)) (fun _ => 0) x * exp (-(la i / 2) * ‖x - pt (LB i)‖ ^ 2) * f.f x =
      √(√(la i / π)) ^ 3 * ((lob i).f x * f.f x) := fun x => by
    --> x : Space
    --> ⊢ oscillatorState (fun x => la i) (pt (LB i)) (fun x => 0) x * rexp (-(la i / 2) * ‖x - pt (LB i)‖ ^ 2) * f.f x = √√(la i / π) ^ 3 * ((lob i).f x * f.f x)
    rw [← mul_assoc]; congr 1
    --> ⊢ … = √√(la i / π) ^ 3 * (lob i).f x
    simp only [oscillatorState, oscillatorMode, Nat.factorial_zero, Nat.cast_one, div_one, Polynomial.hermite_zero, map_one, mul_one,
      prod_mul_distrib, prod_const, card_univ, Fintype.card_fin, ← exp_sum, mul_assoc, ← exp_add, lob_f, gs]
    --> ⊢ √√(la i / π) ^ 3 * rexp (∑ x_1, -(la i / 2) * (x.ofLp x_1 - (pt (LB i)).ofLp x_1) ^ 2 + -(la i / 2) * ‖x - pt (LB i)‖ ^ 2) = √√(la i / π) ^ 3 * rexp (-la i * ‖x - pt (LB i)‖ ^ 2)
    congr 2
    --> ⊢ … + -(la i / 2) * ‖x - pt (LB i)‖ ^ 2 = -la i * ‖x - pt (LB i)‖ ^ 2
    simp [EuclideanSpace.norm_sq_eq, Fin.sum_univ_three]; /-> ⊢ -(la i / 2 * (x.ofLp 2 - (pt (LB i)).ofLp 2) ^ 2) + (-(la i / 2 * (x.ofLp 1 - (pt (LB i)).ofLp 1) ^ 2) + -(la i / 2 * (x.ofLp 0 - (pt (LB i)).ofLp 0) ^ 2)) + -(la i / 2 * ((x.ofLp 0 - (pt (LB i)).ofLp 0) ^ 2 + (x.ofLp 1 - (pt (LB i)).ofLp 1) ^ 2 + (x.ofLp 2 - (pt (LB i)).ofLp 2) ^ 2)) = -(la i * ((x.ofLp 0 - (pt (LB i)).ofLp 0) ^ 2 + (x.ofLp 1 - (pt (LB i)).ofLp 1) ^ 2 + (x.ofLp 2 - (pt (LB i)).ofLp 2) ^ 2)) -/ ring
  --> e : ∀ (x : Space), oscillatorState (fun x => la i) (pt (LB i)) (fun x => 0) x * rexp (-(la i / 2) * ‖x - pt (LB i)‖ ^ 2) * f.f x = √√(la i / π) ^ 3 * ((lob i).f x * f.f x)
  have v : (√(√(la i / π)) ^ 3) ^ 2 = (vol (la i))⁻¹ := by
    have : vol (la i) = √(π / la i) ^ 3 := by apply vol_eq <;> positivity
    rw [this, ← inv_pow, ← sqrt_inv, inv_div, ← pow_mul, mul_comm, pow_mul, sq_sqrt (sqrt_nonneg _)]
  simp only [s, sum_singleton, e, integral_const_mul, mul_pow, v, ← bS_eq, Nat.cast_one, Nat.cast_zero] at this
  --> this : (2 * la i * 1 * …) - 2 * la i * (1 - 0 - 0 - 0) * ((vol (la i))⁻¹ * (bS (lob i)) f ^ 2) ≤ …
  simp only [bW_eq (lob i).weight, ← sq]
  --> ⊢ la i * ∫ (x : Space), (lob i).f x * f.f x ^ 2 ≤ …
  simp only [lob_f, gs, div_eq_mul_inv (la i) (vol _)]
  --> ⊢ la i * ∫ (x : Space), rexp (-la i * ‖x - pt (LB i)‖ ^ 2) * f.f x ^ 2 ≤ (∫ (x : Space), rexp (-la i * ‖x - pt (LB i)‖ ^ 2) * gradSq f.f x) / 2 + la i * (vol (la i))⁻¹ * (bS (lob i)) f ^ 2
  linarith

theorem schur (n : ℕ) (G : ℕ → ℕ → ℝ) (h : ∀ x, 0 ≤ qf n G x) (r : ℕ → OS) : 0 ≤ ∑ i ∈ range n, ∑ j ∈ range n, G i j * bS (r i) (r j) := by
  have i : ∀ i j, Integrable fun x => G i j * ((r i).f x * (r j).f x) := fun i j => (int0 _ _).const_mul _
  simp only [bS_eq, ← integral_const_mul]
  --> ⊢ 0 ≤ ∑ x ∈ range n, ∑ x_1 ∈ range n, ∫ (a : Space), G x x_1 * ((r x).f a * (r x_1).f a)
  rw [sum_congr rfl fun a _ => (integral_finsetSum _ fun b _ => i a b).symm, ← integral_finsetSum _ fun a _ => integrable_finsetSum _ fun b _ => i a b]
  --> ⊢ 0 ≤ ∫ (a : Space), ∑ i ∈ range n, ∑ i_1 ∈ range n, G i i_1 * ((r i).f a * (r i_1).f a) ∂volume
  refine integral_nonneg fun x => (h fun i => (r i).f x).trans_eq (sum_congr rfl fun _ _ => sum_congr rfl fun _ _ => by ring)

def two (n : ℕ) (X : ℕ → ℕ → ℝ) (e : ℕ → OS) : RS := ∑ i ∈ range n, ∑ j ∈ range n, X i j • tn (e i) (e j)

theorem two_eq (L : RS →ₗ[ℝ] ℝ) (n X e) : L (two n X e) = ∑ i ∈ range n, ∑ j ∈ range n, X i j * L (tn (e i) (e j)) := by
  simp only [two, map_sum, map_smul, smul_eq_mul]

theorem energy_os {n : ℕ} {e : ℕ → OS} (h : ON n fun i => (e i).f) {u w : Space → ℝ} (hu : Weight u) (hw : Weight w) (c : ℝ) (v : Multiset ℕ → ℝ) :
    (sys 19 u w c).energy (wf n (fun i => (e i).f) 19 v) =
      19 * SS n 18 (fun m => (bT + bW u) (lin n (fun i => v (i ::ₘ m)) e) (lin n (fun i => v (i ::ₘ m)) e)) +
      171 * SS n 17 (fun m => rW w (two n (fun i j => v (i ::ₘ j ::ₘ m)) e) (two n (fun i j => v (i ::ₘ j ::ₘ m)) e)) +
      c * SS n 19 fun m => v m ^ 2 := by
  have t : ∀ X z, (two n X e).f z = comb2 n X (fun i => (e i).f) z := fun X z => (two_eq (RS.ev z) n X e).trans (by
    --> X : ℕ → ℕ → ℝ;  z : Space × Space
    --> ⊢ ∑ i ∈ range n, ∑ j ∈ range n, X i j * (RS.ev z) ((tn (e i)) (e j)) = comb2 n X (fun i => (e i).f) z
    rw [sum_comm]; simp only [comb2, comb, sum_mul, mul_assoc]; /-> ⊢ ∑ y ∈ range n, ∑ x ∈ range n, X x y * (RS.ev z) ((tn (e x)) (e y)) = ∑ x ∈ range n, ∑ x_1 ∈ range n, X x_1 x * ((e x_1).f z.1 * (e x).f z.2) -/ rfl)
  refine (energy_wf (N := 17) h hu hw c v).trans ?_
  --> ⊢ ((((↑17 + 2) * SS n (17 + 1) fun m => form₁ u (comb n (fun i => v (i ::ₘ m)) fun i => (e i).f) (comb n (fun i => v (i ::ₘ m)) fun i => (e i).f)) + ↑(∑ i ∈ range (17 + 2), i) * SS n 17 fun m => ∫ (p : Space × Space), w (p.1 - p.2) * comb2 n (fun i j => v (i ::ₘ j ::ₘ m)) (fun i => (e i).f) p ^ 2) + c * SS n (17 + 2) fun m => v m ^ 2) = …
  simp only [LinearMap.add_apply, ← form_os hu, OS.lin_f, rW_eq hw, t, ← sq]
  --> ⊢ … = ((19 * SS n 18 fun m => form₁ u (comb n (fun i => v (i ::ₘ m)) fun i => (e i).f) (comb n (fun i => v (i ::ₘ m)) fun i => (e i).f)) + 171 * SS n 17 fun m => ∫ (p : Space × Space), w (p.1 - p.2) * comb2 n (fun i j => v (i ::ₘ j ::ₘ m)) (fun i => (e i).f) p ^ 2) + c * SS n 19 fun m => v m ^ 2
  norm_num [sum_range_succ]

end BB
end
end

-- Module BTrL
def BTrL.Facts : Prop :=
  (∀ «j» : ℕ, «j» < (Numerics.«ndL») → ((0 : ℝ) < (Numerics.«gLL» «j» «j»))) ∧
  True
section
noncomputable section
namespace BB
open QM Finset
open Numerics (tri pix pa pb noL nsL ndL gDL pSL pEL pXL gHL gML gLL gCL e0L e1L e2L e3L e4L e5L eriL)

def lobL (i : ℕ) : OS := lob (noL + i)
def orbL (a : ℕ) : OS := lin nsL (gCL a) lobL

theorem onL (h : BTrL.Facts) : ∀ i < ndL, ∀ j < ndL, bS (orbL i) (orbL j) = if i = j then 1 else 0 := by
  have m : ∀ a b, gML a b = bS (lin nsL (gDL a) lobL) (lin nsL (gDL b) lobL) := fun a b => by
    --> a b : ℕ  ⊢ gML a b = (bS (lin nsL (gDL a) lobL)) (lin nsL (gDL b) lobL)
    rw [linR]; /-> ⊢ gML a b = ∑ i ∈ range nsL, gDL b i * (bS (lin nsL (gDL a) lobL)) (lobL i) -/ simp only [linL, gML, gHL, mS_eq, lobL]
  refine gram_on bS bS_comm (fun a => lin nsL (gDL a) lobL) orbL gLL (fun j i => ?_) (fun j => ?_) ?_
  --> j i : ℕ
  --> ⊢ gLL j i = ((bS (lin nsL (gDL i) lobL)) (lin nsL (gDL j) lobL) - ∑ k ∈ range j, gLL k j * gLL k i) / √((bS (lin nsL (gDL j) lobL)) (lin nsL (gDL j) lobL) - ∑ k ∈ range j, gLL k j * gLL k j)
  · rw [gLL]; /-> ⊢ (gML i j - ∑ k ∈ range j, gLL k j * gLL k i) / √(gML j j - ∑ k ∈ range j, gLL k j * gLL k j) = … -/ simp only [m]
  --> j : ℕ  ⊢ orbL j = (1 / gLL j j) • (lin nsL (gDL j) lobL - lin j (fun k => gLL k j) orbL)
  · simp only [orbL]
    --> ⊢ lin nsL (gCL j) lobL = (1 / gLL j j) • (lin nsL (gDL j) lobL - lin j (fun k => gLL k j) orbL)
    rw [show gCL j = fun i => 1 / gLL j j * (gDL j i - ∑ k ∈ range j, gLL k j * gCL k i) from funext fun i => by rw [gCL]]
    --> ⊢ lin nsL (fun i => 1 / gLL j j * (gDL j i - ∑ k ∈ range j, gLL k j * gCL k i)) lobL = …
    simp only [lin_mul, lin_sub, lin_sum]; /-> ⊢ (1 / gLL j j) • (lin nsL (gDL j) lobL - ∑ x ∈ range j, gLL x j • lin nsL (gCL x) lobL) = … -/ rfl
  --> ⊢ ∀ j < ndL, 0 < gLL j j
  · exact h.1

def kerL (x : Space) : ℝ := omr ‖x‖
theorem meanL : Mean kerL Numerics.om := mean_om
theorem kerL_symm (x y : Space) : kerL (x - y) = kerL (y - x) := by simp only [kerL, norm_sub_rev x]

theorem eriL_eq (a b c e : ℕ) : eriL a b c e = rW kerL (tn (orbL a) (orbL c)) (tn (orbL b) (orbL e)) := by
  have sw := bE_swap meanL.w kerL_symm
  --> sw : ∀ (f' g' f g : OS), ((bE kerL f' g') f) g = ((bE kerL f g) f') g'
  have px : ∀ (v : ℕ → OS) f g i j, bE kerL f g (v (pa (pix i j))) (v (pb (pix i j))) = bE kerL f g (v i) (v j) :=
    fun v f g => pix_eq (fun i j => bE kerL f g (v i) (v j)) fun _ _ => bE_comm meanL.w _ _ _ _
  have h1 : ∀ p q, e1L p q = bE kerL (lobL (pa q)) (lobL (pb q)) (lobL (pa p)) (lobL (pb p)) :=
    sym_tab (A := e0L) (fun _ _ => sw _ _ _ _) fun p q l => by
      --> p q : ℕ;  l : q ≤ p  ⊢ e0L p q = ((bE kerL (lobL (pa q)) (lobL (pb q))) (lobL (pa p))) (lobL (pb p))
      simp only [e0L, if_pos l, bE_eq, lobL, lob_two meanL, pSL, pEL, pXL]
  have tr : ∀ f g a b, ∑ j ∈ range nsL, gCL b j * ∑ i ∈ range nsL, gCL a i * bE kerL f g (lobL i) (lobL j) = bE kerL f g (orbL a) (orbL b) :=
    fun f g a b => by simp only [orbL]; rw [linR]; /-> f g : OS  ⊢ ∑ j ∈ range nsL, gCL b j * ∑ i ∈ range nsL, gCL a i * ((bE kerL f g) (lobL i)) (lobL j) = ∑ i ∈ range nsL, gCL b i * ((bE kerL f g) (lin nsL (gCL a) lobL)) (lobL i) -/ simp only [linL]
  have h3 : ∀ q p, e3L q p = bE kerL (orbL (pa p)) (orbL (pb p)) (lobL (pa q)) (lobL (pb q)) := fun q p => by
    --> q p : ℕ  ⊢ e3L q p = ((bE kerL (orbL (pa p)) (orbL (pb p))) (lobL (pa q))) (lobL (pb q))
    rw [sw]; /-> ⊢ e3L q p = ((bE kerL (lobL (pa q)) (lobL (pb q))) (orbL (pa p))) (orbL (pb p)) -/ simp only [e3L, e2L, h1, px lobL, tr]
  have h5 : ∀ p q, e5L p q = bE kerL (orbL (pa p)) (orbL (pb p)) (orbL (pa q)) (orbL (pb q)) := fun q p => by
    --> q p : ℕ  ⊢ e5L q p = ((bE kerL (orbL (pa q)) (orbL (pb q))) (orbL (pa p))) (orbL (pb p))
    simp only [e5L, e4L, h3, px lobL, tr]
  rw [eriL, h5, px orbL, sw, px orbL, sw, bE_eq]

end BB
end
end

-- Module BPot
section
noncomputable section
namespace BB
open QM Finset Real
open Numerics (NZ NX ENUC)

theorem skip0 {a b : ℝ} {i : Decidable (a = 0)} : @ite ℝ (a = 0) i 0 (a * b) = a * b := by split_ifs with h <;> simp [h]

theorem w_add {k l : Space → ℝ} (h : Weight k) (g : Weight l) : Weight fun x => k x + l x := by fun_prop
theorem w_sum {k : ℕ → Space → ℝ} (h : ∀ a, Weight (k a)) (n : ℕ) (c : ℕ → ℝ) : Weight fun x => ∑ a ∈ range n, c a * k a x := by
  induction n with
  --> ⊢ Weight fun x => ∑ a ∈ range 0, c a * k a x
  | zero => simpa using w_const 0
  | succ n ih =>
    --> ih : Weight fun x => ∑ a ∈ range n, c a * k a x  ⊢ Weight fun x => ∑ a ∈ range (n + 1), c a * k a x
    simp only [sum_range_succ]
    --> ⊢ Weight fun x => ∑ a ∈ range n, c a * k a x + c n * k n x
    refine w_add ih ?_
    --> ⊢ Weight fun x => c n * k n x
    have := h n; generalize k n = l at this; /-> l : Space → ℝ;  this : Weight l  ⊢ Weight fun x => c n * l x -/ fun_prop

theorem bW_add {k l : Space → ℝ} (h : Weight k) (h' : Weight l) (f g : OS) : bW (fun x => k x + l x) f g = bW k f g + bW l f g := by
  simp only [bW_eq h, bW_eq h', bW_eq (w_add h h'), add_mul]; /-> ⊢ ∫ (x : Space), k x * (f.f x * g.f x) + l x * (f.f x * g.f x) = (∫ (x : Space), k x * (f.f x * g.f x)) + ∫ (x : Space), l x * (f.f x * g.f x) -/ exact integral_add (int1 h _ _) (int1 h' _ _)
theorem bW_sum {k : ℕ → Space → ℝ} (h : ∀ a, Weight (k a)) (n : ℕ) (c : ℕ → ℝ) (f g : OS) :
    bW (fun x => ∑ a ∈ range n, c a * k a x) f g = ∑ a ∈ range n, c a * bW (k a) f g := by
  simp only [bW_eq (h _), bW_eq (w_sum h n c), sum_mul, mul_assoc]
  --> ⊢ ∫ (x : Space), ∑ x_1 ∈ range n, c x_1 * (k x_1 x * (f.f x * g.f x)) = ∑ x ∈ range n, c x * ∫ (x_1 : Space), k x x_1 * (f.f x_1 * g.f x_1)
  rw [integral_finsetSum _ fun t _ => (int1 (h t) _ _).const_mul _]; /-> ⊢ ∑ i ∈ range n, ∫ (a : Space), c i * (k i a * (f.f a * g.f a)) = … -/ simp only [integral_const_mul]
theorem bW_const (c : ℝ) (f g : OS) : bW (fun _ => c) f g = c * bS f g := by rw [bW_eq (w_const c), bS_eq, integral_const_mul]
theorem bW_mono {k l : Space → ℝ} (h : Weight k) (h' : Weight l) (H : ∀ᵐ x, k x ≤ l x) (f : OS) : bW k f f ≤ bW l f f := by
  rw [bW_eq h, bW_eq h']
  --> ⊢ ∫ (x : Space), k x * (f.f x * f.f x) ≤ ∫ (x : Space), l x * (f.f x * f.f x)
  exact integral_mono_ae (int1 h _ _) (int1 h' _ _) (H.mono fun x hx => mul_le_mul_of_nonneg_right hx (mul_self_nonneg _))

def uN (x : Space) : ℝ := ∑ a ∈ range 6, -NZ a * kV a x
theorem w_uN : Weight uN := w_sum w_kV 6 fun a => -NZ a
theorem bW_uN (f g : OS) : bW uN f g = -∑ a ∈ range 6, NZ a * bW (kV a) f g :=
  (bW_sum w_kV 6 (fun a => -NZ a) f g).trans (by simp only [neg_mul, sum_neg_distrib])

theorem nuc_eq : nuclei = nucleiOf 6 NZ NX := by
  simp [nuclei, nucleiOf, List.range_succ, NZ, NX] <;> norm_num

theorem part_eq : particles = moving 19 (fun _ => 1) (fun _ => -1) (fun _ => 0) [0] nuclei := by
  unfold particles; congr 1 <;> funext i <;> fin_cases i <;> rfl

theorem pot_eq : particles.potential = (sys 19 uN (fun x => ‖x‖⁻¹) ENUC).potential := by
  funext x
  --> x : Fin 19 → Space  ⊢ particles.potential x = (sys 19 uN (fun x => ‖x‖⁻¹) ENUC).potential x
  simp only [part_eq, moving, sys, nuc_eq, sum_nucleiOf, nuclearRepulsion_nucleiOf, ENUC]
  --> ⊢ ∑ x_1, (∑ x_2 < x_1, -1 * -1 / ‖x x_1 - x x_2‖ + ∑ x_2 ∈ range 6, -1 * NZ x_2 / ‖x x_1 - !₂[NX x_2 0, NX x_2 1, NX x_2 2]‖) + ∑ a ∈ range 6, ∑ b ∈ range a, NZ a * NZ b / √(∑ k ∈ range 3, (NX a k - NX b k) ^ 2) = ∑ x_1, (uN (x x_1) + ∑ x_2 < x_1, ‖x x_1 - x x_2‖⁻¹) + ∑ a ∈ range 6, ∑ b ∈ range a, NZ a * NZ b / √(∑ k ∈ range 3, (NX a k - NX b k) ^ 2)
  congr 1
  --> ⊢ ∑ x_1, (∑ x_2 < x_1, -1 * -1 / ‖x x_1 - x x_2‖ + ∑ x_2 ∈ range 6, -1 * NZ x_2 / ‖x x_1 - !₂[NX x_2 0, NX x_2 1, NX x_2 2]‖) = ∑ x_1, (uN (x x_1) + ∑ x_2 < x_1, ‖x x_1 - x x_2‖⁻¹)
  refine sum_congr rfl fun i _ => ?_
  --> i : Fin 19;  x✝ : i ∈ univ
  --> ⊢ ∑ x_1 < i, -1 * -1 / ‖x i - x x_1‖ + ∑ x_1 ∈ range 6, -1 * NZ x_1 / ‖x i - !₂[NX x_1 0, NX x_1 1, NX x_1 2]‖ = uN (x i) + ∑ x_1 < i, ‖x i - x x_1‖⁻¹
  rw [add_comm]; /-> ⊢ … + ∑ x_1 < i, -1 * -1 / ‖x i - x x_1‖ = … -/ simp [uN, kV, pt, div_eq_mul_inv]

theorem energy_part (ψ) : particles.energy ψ = (sys 19 uN (fun x => ‖x‖⁻¹) ENUC).energy ψ := by
  simp only [Particles.energy, pot_eq]; rw [part_eq]; /-> ⊢ ∫ (x : Fin 19 → Space), kinetic (moving 19 (fun x => 1) (fun x => -1) (fun x => 0) [0] nuclei).mass ψ x + (sys 19 uN (fun x => ‖x‖⁻¹) ENUC).potential x * ψ x ^ 2 = ∫ (x : Fin 19 → Space), kinetic (sys 19 uN (fun x => ‖x‖⁻¹) ENUC).mass ψ x + (sys 19 uN (fun x => ‖x‖⁻¹) ENUC).potential x * ψ x ^ 2 -/ rfl

theorem reg_part : Regular particles := …  -- left out, as it's proved elsewhere

theorem allowed_part (ψ) : particles.Allowed ψ ↔ ∀ i j, i ≠ j → ∀ x, ψ (x ∘ Equiv.swap i j) = ψ x := by
  simp [part_eq, moving]

theorem admits_part {ψ} (h : Trial ψ) (a : particles.Allowed ψ) : Admits particles.Allowed ψ := by
  rw [part_eq] at a ⊢; /-> a : (moving 19 (fun x => 1) (fun x => -1) (fun x => 0) [0] nuclei).Allowed ψ  ⊢ Admits (moving 19 (fun x => 1) (fun x => -1) (fun x => 0) [0] nuclei).Allowed ψ -/ exact (smoothable_labels _ _).admits h a

def ONS (n : ℕ) (e : ℕ → OS) : Prop := ∀ i < n, ∀ j < n, bS (e i) (e j) = if i = j then 1 else 0
theorem ONS.on {n e} (h : ONS n e) : ON n fun i => (e i).f :=
  ⟨fun i => (e i).orb, fun i hi j hj => (bS_eq _ _).symm.trans (h i hi j hj)⟩

end BB
end
end

-- Module BDense
section
/-! Symmetric tensor states are dense. -/
noncomputable section
namespace BB
open QM Finset Filter Topology

variable {n N : ℕ} {e : ℕ → Space → ℝ}

theorem comb_trunc {α : Type*} {e e' : ℕ → α → ℝ} {n n' : ℕ} (h : n ≤ n') (he : ∀ i < n, e' i = e i) (c : ℕ → ℝ) :
    comb n' (fun i => if i < n then c i else 0) e' = comb n c e := by
  funext x; unfold comb
  --> x : α  ⊢ ∑ i ∈ range n', (fun i => if i < n then c i else 0) i * e' i x = ∑ i ∈ range n, c i * e i x
  rw [← sum_subset (range_mono h) (by simp +contextual)]
  --> ⊢ ∑ x_1 ∈ range n, (fun i => if i < n then c i else 0) x_1 * e' x_1 x = ∑ i ∈ range n, c i * e i x
  exact sum_congr rfl fun i hi => by simp [mem_range.1 hi, he]

theorem ON.extend1 (h : ON n e) {g} (hg : Orb g) :
    ∃ n' e', n ≤ n' ∧ ON n' e' ∧ (∀ i < n, e' i = e i) ∧ ∃ c, g = comb n' c e' := by
  set p := comb n (fun i => BB.ip (e i) g) e
  have hp : Orb p := orb_comb h.orb _ _
  have tp := hp.trial; have tg := hg.trial; have dp := hp.diff; have dg := hg.diff
  --> tp : Trial p;  tg : Trial g;  dp : Differentiable ℝ p;  dg : Differentiable ℝ g
  set r := fun x => g x - p x
  have tr : Trial r := by fun_prop
  have o (i) (hi : i < n) : ∫ x, e i x * r x = 0 := by
    have := h.rapid i
    --> this : Rapid (e i)
    simp (disch := fun_prop) only [r, mul_sub, integral_sub]
    --> ⊢ (∫ (a : Space), e i a * g a) - ∫ (a : Space), e i a * p a = 0
    exact sub_eq_zero.2 (h.coeff (fun i => BB.ip (e i) g) hi).symm
  rcases (ip_self_nonneg r).eq_or_lt with z | z
  --> z : 0 = BB.ip r r
  · refine ⟨n, e, le_rfl, h, fun _ _ => rfl, _, (?_ : g = p)⟩
    --> ⊢ g = p
    have := (integral_eq_zero_iff_of_nonneg (fun x => mul_self_nonneg (r x)) (by fun_prop)).1 z.symm
    --> this : (fun x => r x * r x) =ᵐ[volume] 0
    have := ((tr.continuous.mul tr.continuous).ae_eq_iff_eq volume continuous_const).1 this
    --> this : r * r = fun x => Real.zero✝
    funext x; /-> x : Space  ⊢ g x = p x -/ exact sub_eq_zero.1 (mul_self_eq_zero.1 (congrFun this x))
  --> z : 0 < BB.ip r r
  · set s := √(BB.ip r r)
    have s0 : 0 < s := Real.sqrt_pos.2 z
    have o' (i) (hi : i < n) : BB.ip (e i) (fun x => r x / s) = 0 := by
      simp only [BB.ip, ← mul_div_assoc, integral_div, o i hi, zero_div]
    refine ⟨n + 1, fun i => if i < n then e i else fun x => r x / s, by omega, ⟨fun i => ?_, fun i hi j hj => ?_⟩,
      by simp +contextual, fun i => if i < n then BB.ip (e i) g else s, ?_⟩
    --> i : ℕ  ⊢ Orb (if i < n then e i else fun x => r x / s)
    · split_ifs; /-> h✝ : i < n  ⊢ Orb (e i) -/ exacts [h.orb i, ⟨by fun_prop, by simp only [div_eq_mul_inv]; /-> h✝ : ¬i < n  ⊢ Differentiable ℝ fun x => r x * s⁻¹ -/ fun_prop⟩]
    --> i : ℕ;  hi : i < n + 1;  j : ℕ;  hj : j < n + 1
    --> ⊢ BB.ip (if i < n then e i else fun x => r x / s) (if j < n then e j else fun x => r x / s) = if i = j then 1 else 0
    · by_cases a : i < n <;> by_cases b : j < n <;> simp only [a, b, if_true, if_false]
      --> a : i < n;  b : j < n  ⊢ BB.ip (e i) (e j) = if i = j then 1 else 0
      · exact h.on i a j b
      --> a : i < n;  b : ¬j < n  ⊢ (BB.ip (e i) fun x => r x / s) = if i = j then 1 else 0
      · rw [o' i a, if_neg (by omega)]
      --> a : ¬i < n;  b : j < n  ⊢ BB.ip (fun x => r x / s) (e j) = if i = j then 1 else 0
      · rw [ip_comm, o' j b, if_neg (by omega)]
      --> a : ¬i < n;  b : ¬j < n  ⊢ (BB.ip (fun x => r x / s) fun x => r x / s) = if i = j then 1 else 0
      · rw [if_pos (by omega)]; simp only [BB.ip, div_mul_div_comm, integral_div]
        --> ⊢ (∫ (a : Space), r a * r a) / (s * s) = 1
        rw [Real.mul_self_sqrt z.le]; /-> ⊢ (∫ (a : Space), r a * r a) / BB.ip r r = 1 -/ exact div_self z.ne'
    --> ⊢ g = comb (n + 1) (fun i => if i < n then BB.ip (e i) g else s) fun i => if i < n then e i else fun x => r x / s
    · funext x
      --> x : Space  ⊢ g x = comb (n + 1) … (fun i => …) x
      rw [comb, sum_range_succ, sum_congr rfl (g := fun i => BB.ip (e i) g * e i x) (by simp +contextual)]
      --> ⊢ g x = ∑ i ∈ range n, BB.ip (e i) g * e i x + (if n < n then BB.ip (e n) g else s) * (if n < n then e n else fun x => r x / s) x
      simp only [lt_irrefl, if_false, mul_div_cancel₀ _ s0.ne']; /-> ⊢ g x = ∑ i ∈ range n, BB.ip (e i) g * e i x + r x -/ simp [r, p, comb]

def Prods (P : (Space → ℝ) → Prop) (N : ℕ) : Submodule ℝ (Config N → ℝ) :=
  Submodule.span ℝ {φ | ∃ f : Fin N → Space → ℝ, (∀ k, P (f k)) ∧ φ = fun x => ∏ k, f k (x k)}

theorem Prods_mono {P Q : (Space → ℝ) → Prop} (h : ∀ f, P f → Q f) : Prods P N ≤ Prods Q N :=
  Submodule.span_mono fun _ ⟨f, a, b⟩ => ⟨f, fun k => h _ (a k), b⟩

theorem exists_wf (h : ON n e) {φ : Config N → ℝ} (hφ : φ ∈ Prods Orb N)
    (sy : ∀ (σ : Equiv.Perm (Fin N)) x, φ (x ∘ σ) = φ x) :
    ∃ n' e' v, n ≤ n' ∧ ON n' e' ∧ (∀ i < n, e' i = e i) ∧ φ = wf n' e' N v := by
  obtain ⟨l, hl, hφ⟩ : ∃ l : List (Space → ℝ), (∀ f ∈ l, Orb f) ∧ φ ∈ Prods (· ∈ l) N := by
    clear sy
    induction hφ using Submodule.span_induction with
    | mem φ hφ =>
      --> hφ : φ ∈ {φ | ∃ f, (∀ (k : Fin N), Orb (f k)) ∧ φ = fun x => ∏ k, f k (x k)}
      obtain ⟨f, a, b⟩ := hφ
      --> f : Fin N → Space → ℝ;  a : ∀ (k : Fin N), Orb (f k);  b : φ = fun x => ∏ k, f k (x k)
      exact ⟨List.ofFn f, by simpa, Submodule.subset_span ⟨f, by simp, b⟩⟩
    --> ⊢ ∃ l, (∀ f ∈ l, Orb f) ∧ 0 ∈ Prods (fun x => x ∈ l) N
    | zero => exact ⟨[], by simp, zero_mem _⟩
    | add x y _ _ a b =>
      --> x y : Config N → ℝ
      --> hx✝ : x ∈ Submodule.span ℝ {φ | ∃ f, (∀ (k : Fin N), Orb (f k)) ∧ φ = fun x => ∏ k, f k (x k)}
      --> hy✝ : y ∈ Submodule.span ℝ {φ | ∃ f, (∀ (k : Fin N), Orb (f k)) ∧ φ = fun x => ∏ k, f k (x k)}
      --> a : ∃ l, (∀ f ∈ l, Orb f) ∧ x ∈ Prods (fun x => x ∈ l) N
      --> b : ∃ l, (∀ f ∈ l, Orb f) ∧ y ∈ Prods (fun x => x ∈ l) N
      --> ⊢ ∃ l, (∀ f ∈ l, Orb f) ∧ x + y ∈ Prods (fun x => x ∈ l) N
      obtain ⟨l, a, a'⟩ := a; obtain ⟨m, b, b'⟩ := b
      --> l : List (Space → ℝ);  a : ∀ f ∈ l, Orb f;  a' : x ∈ Prods (fun x => x ∈ l) N;  m : List (Space → ℝ)
      --> b : ∀ f ∈ m, Orb f;  b' : y ∈ Prods (fun x => x ∈ m) N
      exact ⟨l ++ m, fun f hf => (List.mem_append.1 hf).elim (a f) (b f),
        add_mem (Prods_mono (by simp +contextual) a') (Prods_mono (by simp +contextual) b')⟩
    --> c : ℝ;  x : Config N → ℝ
    --> hx✝ : x ∈ Submodule.span ℝ {φ | ∃ f, (∀ (k : Fin N), Orb (f k)) ∧ φ = fun x => ∏ k, f k (x k)}
    --> a : ∃ l, (∀ f ∈ l, Orb f) ∧ x ∈ Prods (fun x => x ∈ l) N
    --> ⊢ ∃ l, (∀ f ∈ l, Orb f) ∧ c • x ∈ Prods (fun x => x ∈ l) N
    | smul c x _ a => obtain ⟨l, a, a'⟩ := a; /-> l : List (Space → ℝ);  a : ∀ f ∈ l, Orb f;  a' : x ∈ Prods (fun x => x ∈ l) N -/ exact ⟨l, a, Submodule.smul_mem _ _ a'⟩
  obtain ⟨n', e', le, on, eq, sp⟩ : ∃ n' e', n ≤ n' ∧ ON n' e' ∧ (∀ i < n, e' i = e i) ∧
      ∀ g ∈ l, ∃ c, g = comb n' c e' := by
    clear hφ
    --> hφ : φ ∈ Prods Orb N
    induction l with
    --> hl : ∀ f ∈ [], Orb f
    --> ⊢ ∃ n' e', n ≤ n' ∧ ON n' e' ∧ (∀ i < n, e' i = e i) ∧ ∀ g ∈ [], ∃ c, g = comb n' c e'
    | nil => exact ⟨n, e, le_rfl, h, by simp, by simp⟩
    | cons g l ih =>
      --> g : Space → ℝ
      --> ih : (∀ f ∈ l, Orb f) → ∃ n' e', n ≤ n' ∧ ON n' e' ∧ (∀ i < n, e' i = e i) ∧ ∀ g ∈ l, ∃ c, g = comb n' c e'
      --> hl : ∀ f ∈ g :: l, Orb f
      --> ⊢ ∃ n' e', n ≤ n' ∧ ON n' e' ∧ (∀ i < n, e' i = e i) ∧ ∀ g_1 ∈ g :: l, ∃ c, g_1 = comb n' c e'
      obtain ⟨n1, e1, le1, on1, eq1, sp1⟩ := ih fun f hf => hl f (by simp [hf])
      --> n1 : ℕ;  e1 : ℕ → Space → ℝ;  le1 : n ≤ n1;  on1 : ON n1 e1;  eq1 : ∀ i < n, e1 i = e i
      --> sp1 : ∀ g ∈ l, ∃ c, g = comb n1 c e1
      obtain ⟨n2, e2, le2, on2, eq2, sp2⟩ := on1.extend1 (hl g (by simp))
      --> n2 : ℕ;  e2 : ℕ → Space → ℝ;  le2 : n1 ≤ n2;  on2 : ON n2 e2;  eq2 : ∀ i < n1, e2 i = e1 i
      --> sp2 : ∃ c, g = comb n2 c e2
      refine ⟨n2, e2, le1.trans le2, on2, fun i hi => (eq2 i (by omega)).trans (eq1 i hi),
        List.forall_mem_cons.2 ⟨sp2, fun f hf => ?_⟩⟩
      --> f : Space → ℝ;  hf : f ∈ l  ⊢ ∃ c, f = comb n2 c e2
      obtain ⟨c, rfl⟩ := sp1 f hf
      --> c : ℕ → ℝ;  hf : comb n1 c e1 ∈ l  ⊢ ∃ c_1, comb n1 c e1 = comb n2 c_1 e2
      exact ⟨_, (comb_trunc le2 eq2 c).symm⟩
  obtain ⟨c, hc⟩ : ∃ c : (Fin N → ℕ) → ℝ, ∀ x, φ x = ∑ I ∈ tup n' N, c I * ∏ k, e' (I k) (x k) := by
    refine Submodule.span_induction ?_ ⟨0, by simp⟩ ?_ ?_ hφ
    --> ⊢ ∀ x ∈ {φ | ∃ f, (∀ (k : Fin N), (fun x => x ∈ l) (f k)) ∧ φ = fun x => ∏ k, f k (x k)}, ∃ c, ∀ (x_1 : Config N), x x_1 = ∑ I ∈ tup n' N, c I * ∏ k, e' (I k) (x_1 k)
    · rintro _ ⟨f, a, rfl⟩
      --> f : Fin N → Space → ℝ;  a : ∀ (k : Fin N), (fun x => x ∈ l) (f k)
      --> ⊢ ∃ c, ∀ (x : Config N), (fun x => ∏ k, f k (x k)) x = ∑ I ∈ tup n' N, c I * ∏ k, e' (I k) (x k)
      choose c hc using fun k => sp _ (a k)
      --> c : Fin N → ℕ → ℝ;  hc : ∀ (k : Fin N), f k = comb n' (c k) e'
      exact ⟨fun I => ∏ k, c k (I k), fun x => by simp only [hc, comb, prod_univ_sum, prod_mul_distrib, tup]⟩
    · rintro x y - - ⟨a, ha⟩ ⟨b, hb⟩; /-> x y : Config N → ℝ;  a : (Fin N → ℕ) → ℝ;  ha : ∀ (x_1 : Config N), x x_1 = ∑ I ∈ tup n' N, a I * ∏ k, e' (I k) (x_1 k);  b : (Fin N → ℕ) → ℝ;  hb : ∀ (x : Config N), y x = ∑ I ∈ tup n' N, b I * ∏ k, e' (I k) (x k)  ⊢ ∃ c, ∀ (x_1 : Config N), (x + y) x_1 = ∑ I ∈ tup n' N, c I * ∏ k, e' (I k) (x_1 k) -/ exact ⟨a + b, fun x => by simp [ha, hb, add_mul, sum_add_distrib]⟩
    --> ⊢ ∀ (a : ℝ), ∀ x ∈ Submodule.span ℝ {φ | ∃ f, (∀ (k : Fin N), (fun x => x ∈ l) (f k)) ∧ φ = fun x => ∏ k, f k (x k)}, (∃ c, ∀ (x_1 : Config N), x x_1 = ∑ I ∈ tup n' N, c I * ∏ k, e' (I k) (x_1 k)) → ∃ c, ∀ (x_1 : Config N), (a • x) x_1 = ∑ I ∈ tup n' N, c I * ∏ k, e' (I k) (x_1 k)
    · rintro t x - ⟨a, ha⟩; /-> t : ℝ;  x : Config N → ℝ;  a : (Fin N → ℕ) → ℝ;  ha : ∀ (x_1 : Config N), x x_1 = ∑ I ∈ tup n' N, a I * ∏ k, e' (I k) (x_1 k)  ⊢ ∃ c, ∀ (x_1 : Config N), (t • x) x_1 = ∑ I ∈ tup n' N, c I * ∏ k, e' (I k) (x_1 k) -/ exact ⟨t • a, fun x => by simp [ha, mul_sum, mul_assoc]⟩
  set d := fun I : Fin N → ℕ => ∫ x : Config N, φ x * ∏ k, e' (I k) (x k)
  have dc (I) (hI : I ∈ tup n' N) : d I = c I := by
    simp only [d, hc, sum_mul, mul_assoc, ← prod_mul_distrib]
    --> ⊢ ∫ (x : Config N), ∑ x_1 ∈ tup n' N, c x_1 * ∏ x_2, e' (x_1 x_2) (x x_2) * e' (I x_2) (x x_2) = c I
    rw [integral_finsetSum _ fun J _ => (Rapid.prod (u := fun k y => e' (J k) y * e' (I k) y)
      fun k => by have := on.rapid; fun_prop).integrable.const_mul _]
    --> ⊢ ∑ i ∈ tup n' N, ∫ (a : Config N), c i * ∏ x, e' (i x) (a x) * e' (I x) (a x) = c I
    have (J) (hJ : J ∈ tup n' N) : ∫ x : Config N, c J * ∏ k, e' (J k) (x k) * e' (I k) (x k) =
        if J = I then c J else 0 := by
      rw [integral_const_mul, integral_fintype_prod_volume_eq_prod fun k y => e' (J k) y * e' (I k) y]
      --> ⊢ c J * ∏ i, ∫ (x : Space), e' (J i) x * e' (I i) x = if J = I then c J else 0
      simp only [tup, Fintype.mem_piFinset, mem_range] at hI hJ
      --> hI : ∀ (a : Fin N), I a < n';  hJ : ∀ (a : Fin N), J a < n'
      have := fun k => on.on _ (hJ k) _ (hI k)
      --> this : ∀ (k : Fin N), ip (e' (J k)) (e' (I k)) = if J k = I k then 1 else 0
      simp only [BB.ip] at this
      --> this : ∀ (k : Fin N), ∫ (x : Space), e' (J k) x * e' (I k) x = if J k = I k then 1 else 0
      simp [this, Fintype.prod_boole, funext_iff]
    rw [sum_congr rfl this]; /-> ⊢ (∑ x ∈ tup n' N, if x = I then c x else 0) = c I -/ simp [hI]
  have dp (I) (σ : Equiv.Perm (Fin N)) : d (I ∘ σ) = d I := by
    simp only [d]; rw [← integral_perm _ σ]
    --> ⊢ ∫ (x : Config N), φ (x ∘ ⇑σ) * ∏ k, e' ((I ∘ ⇑σ) k) ((x ∘ ⇑σ) k) = ∫ (x : Config N), φ x * ∏ k, e' (I k) (x k)
    congr 1; funext x; rw [sy, ← σ.prod_comp univ (fun k => e' (I k) (x k)) (by simp)]; /-> x : Config N  ⊢ φ x * ∏ k, e' ((I ∘ ⇑σ) k) ((x ∘ ⇑σ) k) = φ x * ∏ x_1, e' (I (σ x_1)) (x (σ x_1)) -/ rfl
  have ft : d.FactorsThrough ms := fun I J H => by
    --> I J : Fin N → ℕ;  H : ms I = ms J  ⊢ d I = d J
    rw [← dp I (Tuple.sort I), ← dp J (Tuple.sort J)]
    --> ⊢ d (I ∘ ⇑(Tuple.sort I)) = d (J ∘ ⇑(Tuple.sort J))
    rw [← ms_perm I (Tuple.sort I), ← ms_perm J (Tuple.sort J)] at H
    --> H : ms (I ∘ ⇑(Tuple.sort I)) = ms (J ∘ ⇑(Tuple.sort J))
    exact congrArg d (List.ofFn_injective ((Multiset.coe_eq_coe.1 H).eq_of_sortedLE
      (Tuple.monotone_sort I).sortedLE_ofFn (Tuple.monotone_sort J).sortedLE_ofFn))
  refine ⟨n', e', Function.extend ms d 0, le, on, eq, funext fun x => (hc x).trans (sum_congr rfl fun I hI => ?_)⟩
  --> x : Config N;  I : Fin N → ℕ;  hI : I ∈ tup n' N
  --> ⊢ c I * ∏ k, e' (I k) (x k) = Function.extend ms d 0 (ms I) * ∏ k, e' (I k) (x k)
  rw [ft.extend_apply, dc I hI]

inductive Ker : (Config N → Config N → ℝ) → Prop
  | base (f : Fin N → Space → ℝ) (b : Config N → ℝ) : (∀ k, ContDiff ℝ (⊤ : ℕ∞) (f k)) → Continuous b →
      Ker fun x y => (∏ k, f k (x k)) * b y
  | add {K L} : Ker K → Ker L → Ker fun x y => K x y + L x y

theorem Ker.mul {K L : Config N → Config N → ℝ} (hK : Ker K) (hL : Ker L) : Ker fun x y => K x y * L x y := by
  induction hK with
  --> a✝¹ : Ker K✝;  a✝ : Ker L✝;  a : Ker fun x y => K✝ x y * L x y;  b : Ker fun x y => L✝ x y * L x y
  --> ⊢ Ker fun x y => (fun x y => K✝ x y + L✝ x y) x y * L x y
  | add _ _ a b => simpa only [add_mul] using a.add b
  | base f b hf hb =>
    --> f : Fin N → Space → ℝ;  b : Config N → ℝ;  hf : ∀ (k : Fin N), ContDiff ℝ (↑⊤) (f k)
    --> hb : Continuous b  ⊢ Ker fun x y => (fun x y => (∏ k, f k (x k)) * b y) x y * L x y
    induction hL with
    --> hb : Continuous b✝;  a✝¹ : Ker K✝;  a✝ : Ker L✝
    --> a : Ker fun x y => (fun x y => (∏ k, f k (x k)) * b✝ y) x y * K✝ x y
    --> b : Ker fun x y => (fun x y => (∏ k, f k (x k)) * b✝ y) x y * L✝ x y
    --> ⊢ Ker fun x y => (fun x y => (∏ k, f k (x k)) * b✝ y) x y * (fun x y => K✝ x y + L✝ x y) x y
    | add _ _ a b => simpa only [mul_add] using a.add b
    | base g c hg hc =>
      --> g : Fin N → Space → ℝ;  c : Config N → ℝ;  hg : ∀ (k : Fin N), ContDiff ℝ (↑⊤) (g k)
      --> hc : Continuous c
      --> ⊢ Ker fun x y => (fun x y => (∏ k, f k (x k)) * b y) x y * (fun x y => (∏ k, g k (x k)) * c y) x y
      convert Ker.base (fun k x => f k x * g k x) (fun y => b y * c y) (fun k => (hf k).mul (hg k)) (hb.mul hc) using 3
      --> x✝¹ x✝ : Config N
      --> ⊢ (fun x y => (∏ k, f k (x k)) * b y) x✝¹ x✝ * (fun x y => (∏ k, g k (x k)) * c y) x✝¹ x✝ = (∏ k, f k (x✝¹ k) * g k (x✝¹ k)) * (b x✝ * c x✝)
      rw [prod_mul_distrib]; /-> ⊢ … = ((∏ x, f x (x✝¹ x)) * ∏ x, g x (x✝¹ x)) * (b x✝ * c x✝) -/ ring

theorem Ker.right {b : Config N → ℝ} (hb : Continuous b) : Ker fun _ y => b y := by
  simpa using Ker.base (fun _ _ => 1) b (fun _ => contDiff_const) hb

theorem Ker.sum {ι : Type*} (s : Finset ι) {K : ι → Config N → Config N → ℝ} (h : ∀ i, Ker (K i)) :
    Ker fun x y => ∑ i ∈ s, K i x y := by
  classical
  induction s using Finset.induction with
  --> ⊢ Ker fun x y => ∑ i ∈ ∅, K i x y
  | empty => simpa using Ker.right (N := N) (b := fun _ => 0) continuous_const
  --> a : ι;  ha : a ∉ s;  ih : Ker fun x y => ∑ i ∈ s, K i x y  ⊢ Ker fun x y => ∑ i ∈ insert a s, K i x y
  | insert a s ha ih => simpa only [sum_insert ha] using (h a).add ih

theorem ker_peak (C : ℝ) (j : ℕ) : Ker fun x y : Config N => (C - ∑ k, ‖(x - y) k‖ ^ 2) ^ j := by
  have a (k : Fin N) (d : Fin 3) : Ker fun x y : Config N => x k d - y k d := by
    have := (Ker.base (N := N) (fun l x => if l = k then x d else 1) (fun _ => 1)
      (fun l => by split_ifs <;> fun_prop) continuous_const).add (Ker.right (b := fun y => -y k d) (by fun_prop))
    --> this : Ker fun x y => (∏ k_1, if k_1 = k then (x k_1).ofLp d else 1) * 1 + -(y k).ofLp d
    simpa [sub_eq_add_neg] using this
  have b : Ker fun x y : Config N => C - ∑ k, ‖(x - y) k‖ ^ 2 := by
    convert (Ker.right (b := fun _ => C) continuous_const).add ((Ker.right (b := fun _ => -1) continuous_const).mul
      (Ker.sum univ fun k => Ker.sum univ fun d => (a k d).mul (a k d))) using 3
    --> x✝¹ x✝ : Config N
    --> ⊢ C - ∑ k, ‖(x✝¹ - x✝) k‖ ^ 2 = C + -1 * ∑ i, ∑ i_1, ((x✝¹ i).ofLp i_1 - (x✝ i).ofLp i_1) * ((x✝¹ i).ofLp i_1 - (x✝ i).ofLp i_1)
    simp only [EuclideanSpace.real_norm_sq_eq]; /-> ⊢ C - ∑ x, ∑ x_1, ((x✝¹ - x✝) x).ofLp x_1 ^ 2 = C + -1 * ∑ x, ∑ x_1, ((x✝¹ x).ofLp x_1 - (x✝ x).ofLp x_1) * ((x✝¹ x).ofLp x_1 - (x✝ x).ofLp x_1) -/ simp [sq, sub_eq_add_neg]
  induction j with
  --> ⊢ Ker fun x y => (C - ∑ k, ‖(x - y) k‖ ^ 2) ^ 0
  | zero => simpa using Ker.right (N := N) (b := fun _ => 1) continuous_const
  --> ih : Ker fun x y => (C - ∑ k, ‖(x - y) k‖ ^ 2) ^ j
  --> ⊢ Ker fun x y => (C - ∑ k, ‖(x - y) k‖ ^ 2) ^ (j + 1)
  | succ j ih => simpa only [pow_succ _ j] using ih.mul b

theorem Ker.mem {K : Config N → Config N → ℝ} (hK : Ker K) {ψ : Config N → ℝ} (hψ : Test ψ) {χ : Space → ℝ}
    (hχ : Test χ) : (∀ x, Integrable fun y => K x y * ψ y) ∧
      (fun x : Config N => (∏ k, χ (x k)) * ∫ y, K x y * ψ y) ∈ Prods Orb N := by
  induction hK with
  | add _ _ a b =>
    --> a✝¹ : Ker K✝;  a✝ : Ker L✝
    --> a : (∀ (x : Config N), Integrable (fun y => K✝ x y * ψ y) volume) ∧ (fun x => (∏ k, χ (x k)) * ∫ (y : Config N), K✝ x y * ψ y) ∈ Prods Orb N
    --> b : (∀ (x : Config N), Integrable (fun y => L✝ x y * ψ y) volume) ∧ (fun x => (∏ k, χ (x k)) * ∫ (y : Config N), L✝ x y * ψ y) ∈ Prods Orb N
    --> ⊢ (∀ (x : Config N), Integrable (fun y => (fun x y => K✝ x y + L✝ x y) x y * ψ y) volume) ∧ (fun x => (∏ k, χ (x k)) * ∫ (y : Config N), (fun x y => K✝ x y + L✝ x y) x y * ψ y) ∈ Prods Orb N
    simp only [add_mul, integral_add (a.1 _) (b.1 _), mul_add]
    --> ⊢ (∀ (x : Config N), Integrable (fun y => K✝ x y * ψ y + L✝ x y * ψ y) volume) ∧ (fun x => (∏ k, χ (x k)) * ∫ (a : Config N), K✝ x a * ψ a ∂volume + (∏ k, χ (x k)) * ∫ (a : Config N), L✝ x a * ψ a ∂volume) ∈ Prods Orb N
    exact ⟨fun x => (a.1 x).add (b.1 x), add_mem a.2 b.2⟩
  | base f b hf hb =>
    --> f : Fin N → Space → ℝ;  b : Config N → ℝ;  hf : ∀ (k : Fin N), ContDiff ℝ (↑⊤) (f k)
    --> hb : Continuous b
    --> ⊢ (∀ (x : Config N), Integrable (fun y => (fun x y => (∏ k, f k (x k)) * b y) x y * ψ y) volume) ∧ (fun x => (∏ k, χ (x k)) * ∫ (y : Config N), (fun x y => (∏ k, f k (x k)) * b y) x y * ψ y) ∈ Prods Orb N
    refine ⟨fun x => ((continuous_const.mul hb).mul hψ.continuous).integrable_of_hasCompactSupport hψ.compact.mul_left, ?_⟩
    --> ⊢ (fun x => (∏ k, χ (x k)) * ∫ (y : Config N), (fun x y => (∏ k, f k (x k)) * b y) x y * ψ y) ∈ Prods Orb N
    have t (k) : Test fun x => χ x * f k x := ⟨hχ.smooth.mul (hf k), hχ.compact.mul_right⟩
    convert (Prods Orb N).smul_mem (∫ y, b y * ψ y)
      (Submodule.subset_span ⟨_, fun k => ⟨(t k).trial, (t k).differentiable⟩, rfl⟩) using 1
    --> ⊢ … = (∫ (y : Config N), b y * ψ y) • fun x => ∏ k, χ (x k) * f k (x k)
    funext x; simp only [mul_assoc, integral_const_mul, Pi.smul_apply, smul_eq_mul, prod_mul_distrib]; /-> x : Config N  ⊢ (∏ k, χ (x k)) * ((∏ k, f k (x k)) * ∫ (a : Config N), b a * ψ a) = (∫ (y : Config N), b y * ψ y) * ((∏ k, χ (x k)) * ∏ k, f k (x k)) -/ ring

open Convolution in
theorem exists_prods {ψ : Config N → ℝ} (hψ : Test ψ) (sy : ∀ (σ : Equiv.Perm (Fin N)) x, ψ (x ∘ σ) = ψ x) :
    ∃ Φ, Approximates Φ ψ ∧ ∀ j, Φ j ∈ Prods Orb N ∧ ∀ (σ : Equiv.Perm (Fin N)) x, Φ j (x ∘ σ) = Φ j x := by
  obtain ⟨R, R0, hR⟩ := hψ.compact.isBounded.subset_closedBall_lt 0 0
  --> R : ℝ;  R0 : 0 < R;  hR : tsupport ψ ⊆ Metric.closedBall 0 R
  let b : ContDiffBump (0 : Space) := ⟨R, R + 1, R0, by linarith⟩
  have tb : Test b := ⟨b.contDiff, b.hasCompactSupport⟩
  set χ := fun x : Config N => ∏ k, b (x k)
  have sχ : tsupport χ ⊆ Metric.closedBall 0 (R + 1) := closure_minimal (fun x hx => by
    --> x : Config N;  hx : x ∈ Function.support χ  ⊢ x ∈ Metric.closedBall 0 (R + 1)
    rw [mem_closedBall_zero_iff, pi_norm_le_iff_of_nonneg (by linarith)]
    --> ⊢ ∀ (i : Fin N), ‖x i‖ ≤ R + 1
    intro k; by_contra H
    --> k : Fin N;  H : ¬‖x k‖ ≤ R + 1  ⊢ False
    exact hx (prod_eq_zero (mem_univ k) (b.zero_of_le_dist (by simpa using (not_le.1 H).le)))) Metric.isClosed_closedBall
  have tχ : Test χ := ⟨contDiff_prod fun k _ => b.contDiff.comp (contDiff_apply ℝ Space k),
    (isCompact_closedBall _ _).of_isClosed_subset (isClosed_tsupport _) sχ⟩
  have one : (fun x => χ x * ψ x) = ψ := funext fun x => by
    --> x : Config N  ⊢ χ x * ψ x = ψ x
    by_cases H : ψ x = 0; /-> H : ψ x = 0 -/ · simp [H]
    --> H : ¬ψ x = 0
    have := mem_closedBall_zero_iff.1 (hR (subset_tsupport _ H))
    --> this : ‖x‖ ≤ R
    rw [show χ x = 1 from prod_eq_one fun k _ =>
      b.one_of_mem_closedBall (mem_closedBall_zero_iff.2 ((norm_le_pi_norm x k).trans this)), one_mul]
  set s := Metric.closedBall (0 : Config N) (2 * R + 1)
  have cs : IsCompact s := isCompact_closedBall _ _
  set c := fun y : Config N => N * (2 * R + 1) ^ 2 + 1 - ∑ k, ‖y k‖ ^ 2
  have cc : Continuous c := by fun_prop
  have c0 (y) (hy : y ∈ s) : 0 ≤ c y := by
    have : ∑ k, ‖y k‖ ^ 2 ≤ ∑ _k : Fin N, (2 * R + 1) ^ 2 := by
      gcongr with k; /-> k : Fin N;  a✝ : k ∈ univ  ⊢ ‖y k‖ ≤ 2 * R + 1 -/ exact (norm_le_pi_norm y k).trans (mem_closedBall_zero_iff.1 hy)
    simp at this; simp only [c]; /-> this : ∑ k, ‖y k‖ ^ 2 ≤ ↑N * (2 * R + 1) ^ 2  ⊢ 0 ≤ ↑N * (2 * R + 1) ^ 2 + 1 - ∑ k, ‖y k‖ ^ 2 -/ linarith
  set q := fun (j : ℕ) y => (∫ z in s, c z ^ j)⁻¹ * c y ^ j
  have lq (j) : LocallyIntegrable (q j) := Continuous.locallyIntegrable (by fun_prop)
  set P := fun j (g : Config N → ℝ) => q j ⋆[ContinuousLinearMap.mul ℝ ℝ] g
  have Pe (j g x) : P j g x = (∫ z in s, c z ^ j)⁻¹ * ∫ y, c y ^ j * g (x - y) := by
    simp [P, q, convolution_def, mul_assoc, integral_const_mul]
  have sm (j) {g} (hg : Test g) : ContDiff ℝ (⊤ : ℕ∞) (P j g) :=
    hg.compact.contDiff_convolution_right _ (lq j) hg.smooth
  have key {η g : Config N → ℝ} (hη : Test η) (sη : tsupport η ⊆ tsupport χ) (hg : Test g)
      (sg : tsupport g ⊆ tsupport ψ) : Converges (fun j x => η x * P j g x) fun x => η x * g x := by
    have loc (j x) (hx : η x ≠ 0) : P j g x = (∫ z in s, c z ^ j)⁻¹ * ∫ y in s, c y ^ j * g (x - y) := by
      rw [Pe, ← setIntegral_eq_integral_of_forall_compl_eq_zero (s := s) (f := fun y => c y ^ j * g (x - y))]
      --> ⊢ ∀ x_1 ∉ s, c x_1 ^ j * g (x - x_1) = 0
      intro y hy; by_contra H
      --> y : Config N;  hy : y ∉ s;  H : ¬c y ^ j * g (x - y) = 0  ⊢ False
      have a := mem_closedBall_zero_iff.1 (hR (sg (subset_tsupport _ (right_ne_zero_of_mul H))))
      --> a : ‖x - y‖ ≤ R
      have b := mem_closedBall_zero_iff.1 (sχ (sη (subset_tsupport _ hx)))
      --> tb : Test ↑b✝;  b : ‖x‖ ≤ R + 1
      have := norm_sub_le x (x - y); rw [sub_sub_cancel] at this
      --> this : ‖y‖ ≤ ‖x‖ + ‖x - y‖
      exact hy (mem_closedBall_zero_iff.2 (by linarith))
    obtain ⟨B, hB⟩ := hg.continuous.bounded_above_of_compact_support hg.compact
    --> B : ℝ;  hB : ∀ (x : Config N), ‖g x‖ ≤ B
    have B0 : 0 ≤ B := (norm_nonneg _).trans (hB 0)
    have bd (j x) : |η x * P j g x| ≤ |η x| * B := by
      by_cases hx : η x = 0; /-> hx : η x = 0 -/ · simp [hx]
      --> hx : ¬η x = 0
      have I0 : 0 ≤ ∫ z in s, c z ^ j := setIntegral_nonneg cs.measurableSet fun y hy => pow_nonneg (c0 y hy) _
      rw [abs_mul, loc j x hx, abs_mul, abs_of_nonneg (inv_nonneg.2 I0)]; gcongr
      --> ⊢ (∫ (z : Config N) in s, c z ^ j)⁻¹ * |∫ (y : Config N) in s, c y ^ j * g (x - y)| ≤ B
      refine inv_mul_le_of_le_mul₀ I0 B0 ?_
      --> ⊢ |∫ (y : Config N) in s, c y ^ j * g (x - y)| ≤ (∫ (z : Config N) in s, c z ^ j) * B
      rw [← integral_mul_const, ← Real.norm_eq_abs]
      --> ⊢ ‖∫ (y : Config N) in s, c y ^ j * g (x - y)‖ ≤ ∫ (a : Config N) in s, c a ^ j * B
      refine norm_integral_le_of_norm_le (ContinuousOn.integrableOn_compact cs (by fun_prop)) ?_
      --> ⊢ ∀ᵐ (x_1 : Config N) ∂volume.restrict s, ‖c x_1 ^ j * g (x - x_1)‖ ≤ c x_1 ^ j * B
      filter_upwards [ae_restrict_mem cs.measurableSet] with y hy
      --> y : Config N;  hy : y ∈ s  ⊢ ‖c y ^ j * g (x - y)‖ ≤ c y ^ j * B
      have := pow_nonneg (c0 y hy) j
      --> this : 0 ≤ c y ^ j
      rw [norm_mul, Real.norm_of_nonneg this]; gcongr; /-> ⊢ ‖g (x - y)‖ ≤ B -/ exact hB _
    refine ⟨fun j => (hη.continuous.mul (sm j hg).continuous).measurable, fun k => ?_, .of_forall fun x => ?_⟩
    --> k : ℕ  ⊢ ∃ C, ∀ (n : ℕ) (x : Config N), (1 + ‖x‖) ^ k * |η x * P n g x| ≤ C
    · obtain ⟨C, hC⟩ := hη.rapid.decay k
      --> C : ℝ;  hC : ∀ (x : Config N), (1 + ‖x‖) ^ k * |η x| ≤ C
      exact ⟨C * B, fun j x => by grw [bd j x, ← mul_assoc, hC x]⟩
    --> x : Config N  ⊢ Tendsto (fun x_1 => η x * P x_1 g x) atTop (𝓝 (η x * g x))
    · by_cases hx : η x = 0; · simp [hx]
      --> hx : ¬η x = 0
      simp only [loc _ x hx]
      --> ⊢ Tendsto (fun x_1 => η x * ((∫ (z : Config N) in s, c z ^ x_1)⁻¹ * ∫ (y : Config N) in s, c y ^ x_1 * g (x - y))) atTop (𝓝 (η x * g x))
      have := tendsto_setIntegral_pow_smul_of_unique_maximum_of_isCompact_of_continuousOn (μ := volume) (x₀ := 0)
        (g := fun y => g (x - y)) cs cc.continuousOn (fun y _ hy => by
          --> y : Config N;  x✝ : y ∈ s;  hy : y ≠ 0  ⊢ c y < c 0
          obtain ⟨k, hk⟩ := Function.ne_iff.1 hy
          --> k : Fin N;  hk : y k ≠ 0 k
          have : 0 < ∑ k, ‖y k‖ ^ 2 := sum_pos' (fun _ _ => by positivity) ⟨k, mem_univ _, pow_pos (norm_pos_iff.2 hk) 2⟩
          simpa [c]) c0 (by simp [c]; /-> ⊢ 0 < ↑N * (2 * R + 1) ^ 2 + 1 -/ positivity)
        (subset_closure (Metric.ball_subset_interior_closedBall (Metric.mem_ball_self (by linarith))))
        (hg.continuous.comp (by fun_prop)).continuousOn
      --> this : Tendsto (fun n => (∫ (x : Config N) in s, c x ^ n)⁻¹ • ∫ (x_1 : Config N) in s, c x_1 ^ n • g (x - x_1)) atTop (𝓝 (g (x - 0)))
      simpa using this.const_mul (η x)
  have dP (j v x) : pd v (P j ψ) x = P j (pd v ψ) x := by
    rw [pd, (hψ.compact.hasFDerivAt_convolution_right _ (lq j) (hψ.smooth.of_le (by simp)) x).fderiv,
      convolution_precompR_apply _ (lq j) (hψ.compact.fderiv ℝ) (hψ.smooth.continuous_fderiv (by simp))]; /-> ⊢ (q j ⋆[ContinuousLinearMap.mul ℝ ℝ, volume] fun a => (fderiv ℝ ψ a) v) x = P j (pd v ψ) x -/ rfl
  refine ⟨fun j x => χ x * P j ψ x, ⟨fun j => ⟨tχ.smooth.mul (sm j hψ), tχ.compact.mul_right⟩, hψ.trial, ?_, fun v => ?_⟩,
    fun j => ⟨?_, fun σ x => ?_⟩⟩
  --> ⊢ Converges (fun j x => χ x * P j ψ x) ψ
  · simpa only [one] using key tχ le_rfl hψ le_rfl
  --> v : Config N  ⊢ Converges (fun n => pd v fun x => χ x * P n ψ x) (pd v ψ)
  · convert (key (tχ.pd v) (tsupport_fderiv_apply_subset ℝ v) hψ le_rfl).add
      (key tχ le_rfl (hψ.pd v) (tsupport_fderiv_apply_subset ℝ v)) using 1
    --> ⊢ (fun n => pd v fun x => χ x * P n ψ x) = fun n x => pd v χ x * P n ψ x + χ x * P n (pd v ψ) x
    · funext j x; /-> j : ℕ;  x : Config N  ⊢ pd v (fun x => χ x * P j ψ x) x = pd v χ x * P j ψ x + χ x * P j (pd v ψ) x -/ rw [pd_mul tχ.differentiableAt ((sm j hψ).differentiable (by simp) x), dP]
    --> ⊢ pd v ψ = fun x => pd v χ x * ψ x + χ x * pd v ψ x
    · funext x; /-> x : Config N  ⊢ pd v ψ x = pd v χ x * ψ x + χ x * pd v ψ x -/ rw [← pd_mul tχ.differentiableAt hψ.differentiableAt, one]
  --> j : ℕ  ⊢ (fun j x => χ x * P j ψ x) j ∈ Prods Orb N
  · convert (Prods Orb N).smul_mem (∫ z in s, c z ^ j)⁻¹ ((ker_peak (N * (2 * R + 1) ^ 2 + 1) j).mem hψ tb).2 using 1
    --> ⊢ (fun j x => χ x * P j ψ x) j = (∫ (z : Config N) in s, c z ^ j)⁻¹ • fun x => (∏ k, ↑b (x k)) * ∫ (y : Config N), (↑N * (2 * R + 1) ^ 2 + 1 - ∑ k, ‖(x - y) k‖ ^ 2) ^ j * ψ y
    funext x; simp only [Pe, Pi.smul_apply, smul_eq_mul]
    --> x : Config N
    --> ⊢ χ x * ((∫ (z : Config N) in s, c z ^ j)⁻¹ * ∫ (y : Config N), c y ^ j * ψ (x - y)) = (∫ (z : Config N) in s, c z ^ j)⁻¹ * ((∏ k, ↑b (x k)) * …)
    have : (volume : Measure (Config N)).IsAddHaarMeasure := Measure.pi.isAddHaarMeasure _
    have : (volume : Measure (Config N)).IsNegInvariant := Measure.pi.isNegInvariant _
    rw [← integral_sub_left_eq_self (fun y => c y ^ j * ψ (x - y)) volume x, mul_left_comm]
    --> ⊢ (∫ (z : Config N) in s, c z ^ j)⁻¹ * (χ x * ∫ (x_1 : Config N), c (x - x_1) ^ j * ψ (x - (x - x_1))) = …
    simp only [sub_sub_cancel]; /-> ⊢ (∫ (z : Config N) in s, c z ^ j)⁻¹ * (χ x * ∫ (x_1 : Config N), c (x - x_1) ^ j * ψ x_1) = … -/ rfl
  --> j : ℕ;  σ : Equiv.Perm (Fin N);  x : Fin N → Space
  --> ⊢ (fun j x => χ x * P j ψ x) j (x ∘ ⇑σ) = (fun j x => χ x * P j ψ x) j x
  · simp only [Pe]; congr 1
    --> ⊢ χ (x ∘ ⇑σ) = χ x
    · exact σ.prod_comp univ (fun k => b (x k)) (by simp)
    --> ⊢ (∫ (z : Config N) in s, c z ^ j)⁻¹ * ∫ (y : Config N), c y ^ j * ψ (x ∘ ⇑σ - y) = (∫ (z : Config N) in s, c z ^ j)⁻¹ * ∫ (y : Config N), c y ^ j * ψ (x - y)
    · congr 1; rw [← integral_perm _ σ]; congr 1; funext y
      --> y : Config N  ⊢ c (y ∘ ⇑σ) ^ j * ψ (x ∘ ⇑σ - y ∘ ⇑σ) = c y ^ j * ψ (x - y)
      rw [← sy σ (x - y)]; congr 2
      --> ⊢ c (y ∘ ⇑σ) = c y
      simp only [c]; congr 1; /-> ⊢ ∑ k, ‖(y ∘ ⇑σ) k‖ ^ 2 = ∑ k, ‖y k‖ ^ 2 -/ exact σ.sum_comp univ (fun k => ‖y k‖ ^ 2) (by simp)

theorem dense_wf (h : ON n e) {S : Particles N} (hS : Weight S.potential) {E : ℝ}
    (H : ∀ n' e' v, n ≤ n' → ON n' e' → (∀ i < n, e' i = e i) →
      E * SS n' N (fun m => v m ^ 2) ≤ S.energy (wf n' e' N v))
    {ψ : Config N → ℝ} (hψ : Test ψ) (sy : ∀ i j, i ≠ j → ∀ x, ψ (x ∘ Equiv.swap i j) = ψ x) :
    E * ∫ x, ψ x ^ 2 ≤ S.energy ψ := by
  obtain ⟨Φ, ap, hΦ⟩ := exists_prods hψ fun σ => by
    --> σ : Equiv.Perm (Fin N)  ⊢ ∀ (x : Fin N → Space), ψ (x ∘ ⇑σ) = ψ x
    induction σ using Equiv.Perm.swap_induction_on with
    --> ⊢ ∀ (x : Fin N → Space), ψ (x ∘ ⇑1) = ψ x
    | one => exact fun _ => rfl
    --> i j : Fin N;  hij : i ≠ j;  ih : ∀ (x : Fin N → Space), ψ (x ∘ ⇑σ) = ψ x
    --> ⊢ ∀ (x : Fin N → Space), ψ (x ∘ ⇑(Equiv.swap i j * σ)) = ψ x
    | swap_mul σ i j hij ih => exact fun x => (ih (x ∘ Equiv.swap i j)).trans (sy i j hij x)
  --> Φ : ℕ → Config N → ℝ;  ap : Approximates Φ ψ
  --> hΦ : ∀ (j : ℕ), Φ j ∈ Prods Orb N ∧ ∀ (σ : Equiv.Perm (Fin N)) (x : Fin N → Space), Φ j (x ∘ ⇑σ) = Φ j x
  rw [← form_self]
  --> ⊢ E * ∫ (x : Config N), ψ x ^ 2 ≤ form S ψ ψ
  refine le_of_tendsto_of_tendsto' (ap.value.sq.integral.const_mul E) (ap.tendsto_form ap hS) fun j => ?_
  --> j : ℕ  ⊢ E * ∫ (x : Config N), Φ j x ^ 2 ≤ form S (Φ j) (Φ j)
  obtain ⟨n', e', v, le, on, eq, w⟩ := exists_wf h (hΦ j).1 (hΦ j).2
  --> n' : ℕ;  e' : ℕ → Space → ℝ;  v : Multiset ℕ → ℝ;  le : n ≤ n';  on : ON n' e'
  --> eq : ∀ i < n, e' i = e i;  w : Φ j = wf n' e' N v
  simpa only [w, form_self, norm_wf on] using H n' e' v le on eq

end BB
end
end

-- Module BOns
def BOns.Facts : Prop :=
  (∀ «a» : ℕ, «a» < (3 : ℕ) → (∀ «t» : ℕ, «t» < (4 : ℕ) → (((Numerics.«la» ((Numerics.«oP») + (((4 : ℕ) * «a») + «t»))) = (Numerics.«KG» «t»)) ∧ (∀ «d» : ℕ, «d» < (3 : ℕ) → ((Numerics.«LB» ((Numerics.«oP») + (((4 : ℕ) * «a») + «t»)) «d») = (Numerics.«RX» «a» «d»)))))) ∧
  (∀ «i» : ℕ, «i» < (1000000 : ℕ) → ((Numerics.«Kf» ((Numerics.«grd» «i») ^ (2 : ℕ))) ≤ ((Numerics.«opp» (Numerics.«grd» «i»)) * ((1 : ℝ) - ((Numerics.«grd» («i» + (1 : ℕ))) * (Numerics.«Kf» ((Numerics.«grd» «i») ^ (2 : ℕ)))))))) ∧
  ((((∑ «t» ∈ Finset.range (4 : ℕ), ((Numerics.«KK» «t») / (Numerics.«KG» «t»))) / (120 : ℝ)) * ((1 : ℝ) + ((120 : ℝ) * (Numerics.«opp» (120 : ℝ))))) ≤ ((120 : ℝ) * (Numerics.«opp» (120 : ℝ)))) ∧
  ((∀ «k» : ℕ, «k» < (7 : ℕ) → ((0 : ℝ) ≤ (Numerics.«OQ» «k»))) ∧ ((0 : ℝ) < (Numerics.«OQ» (1 : ℕ)))) ∧
  True
section
noncomputable section
namespace BB
open QM Finset Real
open Numerics (ENUC RQ RX oP KK KG PC Kf opp grd ECON OQ la LB)

theorem KK_nn (t : ℕ) : 0 ≤ KK t := abs_nonneg _
theorem KG_pos (t : ℕ) : 0 < KG t := by unfold KG; split_ifs with h; /-> h : 0 < Numerics.KD t 1  ⊢ 0 < Numerics.KD t 1 -/ exacts [h, one_pos]
theorem Kf_nn (s : ℝ) : 0 ≤ Kf s := sum_nonneg fun t _ => mul_nonneg (KK_nn t) (exp_pos _).le

theorem ker_le (h : BOns.Facts) {r : ℝ} (hr : 0 < r) : 0 < omr r ∧ 1 ≤ (r⁻¹ - Kf (r ^ 2)) * omr r := by
  obtain ⟨-, g, t, ⟨q, q1⟩, -⟩ := h
  --> g : ∀ i < 1000000, Kf (grd i ^ 2) ≤ opp (grd i) * (1 - grd (i + 1) * Kf (grd i ^ 2))
  --> t : (∑ t ∈ range 4, KK t / KG t) / 120 * (1 + 120 * opp 120) ≤ 120 * opp 120;  q : ∀ k < 7, 0 ≤ OQ k
  --> q1 : 0 < OQ 1
  have q2 := q 2 (by omega); have q3 := q 3 (by omega); have q4 := q 4 (by omega); have q5 := q 5 (by omega); have q6 := q 6 (by omega)
  --> q2 : 0 ≤ OQ 2;  q3 : 0 ≤ OQ 3;  q4 : 0 ≤ OQ 4;  q5 : 0 ≤ OQ 5;  q6 : 0 ≤ OQ 6
  have pp : ∀ a : ℝ, 0 ≤ a → 0 < opp a := fun a ha => by unfold opp; /-> a : ℝ;  ha : 0 ≤ a  ⊢ 0 < OQ 1 + OQ 2 * a + OQ 3 * a ^ 2 + OQ 4 * a ^ 3 + OQ 5 * a ^ 4 + OQ 6 * a ^ 5 -/ positivity
  have pm : ∀ a : ℝ, 0 ≤ a → a ≤ r → opp a ≤ opp r := fun a ha hb => by unfold opp; /-> a : ℝ;  ha : 0 ≤ a;  hb : a ≤ r  ⊢ OQ 1 + OQ 2 * a + OQ 3 * a ^ 2 + OQ 4 * a ^ 3 + OQ 5 * a ^ 4 + OQ 6 * a ^ 5 ≤ OQ 1 + OQ 2 * r + OQ 3 * r ^ 2 + OQ 4 * r ^ 3 + OQ 5 * r ^ 4 + OQ 6 * r ^ 5 -/ gcongr
  have e : omr r = r * (1 + r * opp r) := by unfold omr opp; /-> ⊢ r + OQ 1 * r ^ 2 + OQ 2 * r ^ 3 + OQ 3 * r ^ 4 + OQ 4 * r ^ 5 + OQ 5 * r ^ 6 + OQ 6 * r ^ 7 = r * (1 + r * (OQ 1 + OQ 2 * r + OQ 3 * r ^ 2 + OQ 4 * r ^ 3 + OQ 5 * r ^ 4 + OQ 6 * r ^ 5)) -/ ring
  have p := pp r hr.le
  --> p : 0 < opp r
  have k0 := Kf_nn (r ^ 2)
  --> k0 : 0 ≤ Kf (r ^ 2)
  suffices H : Kf (r ^ 2) ≤ opp r * (1 - r * Kf (r ^ 2)) by
    --> H : Kf (r ^ 2) ≤ opp r * (1 - r * Kf (r ^ 2))
    rw [e]; refine ⟨by positivity, ?_⟩
    --> ⊢ 1 ≤ (r⁻¹ - Kf (r ^ 2)) * (r * (1 + r * opp r))
    rw [← mul_assoc, sub_mul, inv_mul_cancel₀ hr.ne']; /-> ⊢ 1 ≤ (1 - Kf (r ^ 2) * r) * (1 + r * opp r) -/ linarith [mul_le_mul_of_nonneg_left H hr.le]
  rcases lt_or_ge r 120 with l | l
  --> l : r < 120
  · have ex : ∀ n, r < grd n → ∃ i < n, grd i ≤ r ∧ r < grd (i + 1) := fun n => by
      --> n : ℕ  ⊢ r < grd n → ∃ i < n, grd i ≤ r ∧ r < grd (i + 1)
      induction n with
      --> ⊢ r < grd 0 → ∃ i < 0, grd i ≤ r ∧ r < grd (i + 1)
      | zero => intro a; norm_num [grd] at a; /-> a : r < 0 -/ linarith
      | succ n ih =>
        --> ih : r < grd n → ∃ i < n, grd i ≤ r ∧ r < grd (i + 1)
        --> ⊢ r < grd (n + 1) → ∃ i < n + 1, grd i ≤ r ∧ r < grd (i + 1)
        intro a
        --> a : r < grd (n + 1)
        rcases lt_or_ge r (grd n) with b | b
        --> b : r < grd n
        · obtain ⟨i, c, d⟩ := ih b; /-> i : ℕ;  c : i < n;  d : grd i ≤ r ∧ r < grd (i + 1) -/ exact ⟨i, by omega, d⟩
        --> b : grd n ≤ r
        · exact ⟨n, by omega, b, a⟩
    obtain ⟨i, hi, a, b⟩ := ex 1000000 (by norm_num [grd]; /-> ⊢ r < 120 -/ exact l)
    --> i : ℕ;  hi : i < 1000000;  a : grd i ≤ r;  b : r < grd (i + 1)
    have g0 : 0 ≤ grd i := by unfold grd; /-> ⊢ 0 ≤ 8 * (↑i / 1000000) + 112 * (↑i / 1000000) ^ 8 -/ positivity
    have km : Kf (r ^ 2) ≤ Kf (grd i ^ 2) := sum_le_sum fun t _ => mul_le_mul_of_nonneg_left
      (exp_le_exp.2 (mul_le_mul_of_nonpos_left (by gcongr) (neg_nonpos.2 (KG_pos t).le))) (KK_nn t)
    have g := km.trans (g i hi)
    --> g : Kf (r ^ 2) ≤ opp (grd i) * (1 - grd (i + 1) * Kf (grd i ^ 2))
    refine g.trans (mul_le_mul (pm _ g0 a) ?_ (nonneg_of_mul_nonneg_right (k0.trans g) (pp _ g0)) p.le)
    --> ⊢ 1 - grd (i + 1) * Kf (grd i ^ 2) ≤ 1 - r * Kf (r ^ 2)
    linarith [mul_le_mul b.le km k0 (by linarith)]
  --> l : 120 ≤ r
  · have kb : r * Kf (r ^ 2) ≤ (∑ t ∈ range 4, KK t / KG t) / 120 := by
      rw [Kf, mul_sum, sum_div]
      --> ⊢ ∑ i ∈ range 4, r * (KK i * rexp (-KG i * r ^ 2)) ≤ ∑ i ∈ range 4, KK i / KG i / 120
      refine sum_le_sum fun t _ => ?_
      --> t : ℕ;  x✝ : t ∈ range 4  ⊢ r * (KK t * rexp (-KG t * r ^ 2)) ≤ KK t / KG t / 120
      have := KG_pos t; have := KK_nn t
      --> this✝ : 0 < KG t;  this : 0 ≤ KK t
      calc r * (KK t * exp (-KG t * r ^ 2)) ≤ r * (KK t * (KG t * r ^ 2)⁻¹) := by
            rw [neg_mul, exp_neg]; gcongr; /-> ⊢ KG t * r ^ 2 ≤ rexp (KG t * r ^ 2) -/ linarith [add_one_le_exp (KG t * r ^ 2)]
        _ = KK t / KG t / r := by field_simp
        _ ≤ _ := by gcongr
    generalize (∑ t ∈ range 4, KK t / KG t) / 120 = B at t kb
    --> B : ℝ;  t : B * (1 + 120 * opp 120) ≤ 120 * opp 120;  kb : r * Kf (r ^ 2) ≤ B
    have p0 := pp 120 (by norm_num)
    --> p0 : 0 < opp 120
    have u : 120 * opp 120 ≤ r * opp r := mul_le_mul l (pm _ (by norm_num) l) p0.le hr.le
    have b1 : B ≤ 1 := by nlinarith only [t, p0]
    refine le_of_mul_le_mul_left ?_ hr
    --> ⊢ r * Kf (r ^ 2) ≤ r * (opp r * (1 - r * Kf (r ^ 2)))
    linarith [mul_le_mul_of_nonneg_left u (sub_nonneg.2 b1), mul_le_mul_of_nonneg_left kb (mul_pos hr p).le]

def wK (x : Space) : ℝ := ‖x‖⁻¹ - Kf (‖x‖ ^ 2)
theorem w_wK : Weight wK := by
  have := w_add mean_inv.w (w_sum (fun t => (trial_gs (KG_pos t) 0).weight) 4 fun t => -KK t)
  --> this : Weight fun x => ‖x‖⁻¹ + ∑ a ∈ range 4, -KK a * gs (KG a) 0 x
  convert this using 1
  --> ⊢ wK = fun x => ‖x‖⁻¹ + ∑ a ∈ range 4, -KK a * gs (KG a) 0 x
  funext x; /-> x : Space  ⊢ wK x = ‖x‖⁻¹ + ∑ a ∈ range 4, -KK a * gs (KG a) 0 x -/ simp [wK, Kf, gs, sub_eq_add_neg]

theorem bazley (h : BOns.Facts) (G F : RS) : 2 * rS G F ≤ rW wK F F + rW (fun x => omr ‖x‖) G G := by
  rw [rS, rW_eq (w_const 1), rW_eq w_wK, rW_eq mean_om.w, ← integral_add (int2 w_wK _ _) (int2 mean_om.w _ _), ← integral_const_mul]
  --> ⊢ ∫ (a : Space × Space), 2 * (1 * (G.f a * F.f a)) ≤ ∫ (a : Space × Space), wK (a.1 - a.2) * (F.f a * F.f a) + omr ‖a.1 - a.2‖ * (G.f a * G.f a)
  refine integral_mono_ae ((int2 (w_const 1) _ _).const_mul _) ((int2 w_wK _ _).add (int2 mean_om.w _ _)) ?_
  --> ⊢ (fun a => 2 * (1 * (G.f a * F.f a))) ≤ᵐ[volume] fun a => …
  have : ∀ᵐ z : Space × Space, z.1 - z.2 ≠ 0 := (quasiMeasurePreserving_sub (volume : Measure Space) volume).ae (ae_ne' 0)
  filter_upwards [this] with z hz
  --> z : Space × Space;  hz : z.1 - z.2 ≠ 0
  --> ⊢ 2 * (1 * (G.f z * F.f z)) ≤ wK (z.1 - z.2) * (F.f z * F.f z) + omr ‖z.1 - z.2‖ * (G.f z * G.f z)
  obtain ⟨a, b⟩ := ker_le h (norm_pos_iff.2 hz)
  --> a : 0 < omr ‖z.1 - z.2‖;  b : 1 ≤ (‖z.1 - z.2‖⁻¹ - Kf (‖z.1 - z.2‖ ^ 2)) * omr ‖z.1 - z.2‖
  refine le_of_mul_le_mul_left ?_ a
  --> ⊢ omr ‖z.1 - z.2‖ * (2 * (1 * (G.f z * F.f z))) ≤ omr ‖z.1 - z.2‖ * (wK (z.1 - z.2) * (F.f z * F.f z) + omr ‖z.1 - z.2‖ * (G.f z * G.f z))
  simp only [wK]
  --> ⊢ … ≤ omr ‖z.1 - z.2‖ * ((‖z.1 - z.2‖⁻¹ - Kf (‖z.1 - z.2‖ ^ 2)) * (F.f z * F.f z) + omr ‖z.1 - z.2‖ * (G.f z * G.f z))
  linarith [mul_le_mul_of_nonneg_left b (mul_self_nonneg (F.f z)), sq_nonneg (F.f z - omr ‖z.1 - z.2‖ * G.f z)]

def phi (x : Space) : ℝ := ∑ t ∈ range 12, PC t * (lob (oP + t)).f x
theorem rapid_phi : Rapid phi := rapid_comb (fun t => (lob (oP + t)).rapid) 12 PC
theorem w_phi : Weight phi := rapid_phi.weight

theorem ons_le (h : BOns.Facts) (x : Config 19) :
    (sys 19 (fun x => uN x + phi x) wK ECON).potential x ≤ (sys 19 uN (fun x => ‖x‖⁻¹) ENUC).potential x := by
  have k : PosKernel fun x y : Space => Kf (‖x - y‖ ^ 2) := .sum fun t _ => (posKernel_gaussian (KG_pos t).le).const_mul (KK_nn t)
  have := k.onsager x (range 3) RQ fun a => pt (RX a)
  --> this : ∑ i, (∑ a ∈ range 3, RQ a * Kf (‖x i - pt (RX a)‖ ^ 2) - Kf (‖x i - x i‖ ^ 2) / 2) - (∑ a ∈ range 3, ∑ b ∈ range 3, RQ a * Kf (‖pt (RX a) - pt (RX b)‖ ^ 2) * RQ b) / 2 ≤ ∑ i, ∑ j < i, Kf (‖x i - x j‖ ^ 2)
  have e : ∀ y, ∑ a ∈ range 3, RQ a * Kf (‖y - pt (RX a)‖ ^ 2) = phi y := fun y => by
    --> y : Space  ⊢ ∑ a ∈ range 3, RQ a * Kf (‖y - pt (RX a)‖ ^ 2) = phi y
    refine ((sum_blk 4 3 _).trans (sum_congr rfl fun a ha => ?_)).symm
    --> a : ℕ;  ha : a ∈ range 3
    --> ⊢ ∑ s ∈ range 4, PC (4 * a + s) * (lob (oP + (4 * a + s))).f y = RQ a * Kf (‖y - pt (RX a)‖ ^ 2)
    rw [Kf, mul_sum]; refine sum_congr rfl fun t ht => ?_
    --> t : ℕ;  ht : t ∈ range 4
    --> ⊢ PC (4 * a + t) * (lob (oP + (4 * a + t))).f y = RQ a * (KK t * rexp (-KG t * ‖y - pt (RX a)‖ ^ 2))
    rw [mem_range] at ha ht
    --> ha : a < 3;  ht : t < 4
    obtain ⟨u, v⟩ := h.1 a ha t ht
    --> u : la (oP + (4 * a + t)) = KG t;  v : ∀ d < 3, LB (oP + (4 * a + t)) d = RX a d
    simp only [PC, show (4 * a + t) / 4 = a by omega, show (4 * a + t) % 4 = t by omega, lob_f, gs, u, pt, v 0 (by omega), v 1 (by omega), v 2 (by omega), mul_assoc]
  have z : ∀ y : Space, ‖y - y‖ ^ 2 = 0 := by simp
  simp only [e, z, pt_dist] at this
  --> this : ∑ x_1, (phi (x x_1) - Kf 0 / 2) - (∑ x ∈ range 3, ∑ x_1 ∈ range 3, RQ x * Kf (∑ d ∈ range 3, (RX x d - RX x_1 d) ^ 2) * RQ x_1) / 2 ≤ ∑ i, ∑ j < i, Kf (‖x i - x j‖ ^ 2)
  simp only [sum_sub_distrib, sum_const, card_univ, Fintype.card_fin, nsmul_eq_mul, Nat.cast_ofNat] at this
  --> this : ∑ x_1, phi (x x_1) - 19 * (Kf 0 / 2) - … ≤ ∑ i, ∑ j < i, Kf (‖x i - x j‖ ^ 2)
  simp only [sys, wK, ECON, sum_add_distrib, sum_sub_distrib]
  --> ⊢ ∑ x_1, uN (x x_1) + ∑ x_1, phi (x x_1) + (∑ x_1, ∑ x_2 < x_1, ‖x x_1 - x x_2‖⁻¹ - ∑ x_1, ∑ x_2 < x_1, Kf (‖x x_1 - x x_2‖ ^ 2)) + (ENUC - 19 * Kf 0 / 2 - (∑ a ∈ range 3, ∑ b ∈ range 3, RQ a * Kf (∑ d ∈ range 3, (RX a d - RX b d) ^ 2) * RQ b) / 2) ≤ ∑ x_1, uN (x x_1) + ∑ x_1, ∑ x_2 < x_1, ‖x x_1 - x x_2‖⁻¹ + ENUC
  linarith

def hT (f : OS) : ℝ := bT f f + (bW uN f f + bW phi f f)

theorem lower_of (h : BOns.Facts) {d : ℕ} {E : ℕ → OS} (hE : ONS d E) {B : ℝ}
    (H : ∀ n e (v : Multiset ℕ → ℝ), d ≤ n → ONS n e → (∀ i < d, e i = E i) → B * SS n 19 (fun m => v m ^ 2) ≤
      19 * SS n 18 (fun m => hT (lin n (fun i => v (i ::ₘ m)) e)) +
      171 * SS n 17 (fun m => rW wK (two n (fun i j => v (i ::ₘ j ::ₘ m)) e) (two n (fun i j => v (i ::ₘ j ::ₘ m)) e))) : B + ECON ≤ quantity := by
  refine reg_part.le_groundEnergy_iff.2 fun ψ t a => ?_
  --> ψ : (Fin 19 → Space) → ℝ;  t : Test ψ;  a : particles.Allowed ψ
  --> ⊢ (B + ECON) * ∫ (x : Fin 19 → Space), ψ x ^ 2 ≤ particles.energy ψ
  have w := weight_sys (w_add w_uN w_phi) w_wK 19 ECON
  --> w : Weight (sys 19 (fun x => uN x + phi x) wK ECON).potential
  have w' := weight_sys w_uN mean_inv.w 19 ENUC
  --> w' : Weight (sys 19 uN (fun x => ‖x‖⁻¹) ENUC).potential
  refine (dense_wf hE.on w (fun n e v l o q => ?_) t ((allowed_part ψ).1 a)).trans ?_
  --> n : ℕ;  e : ℕ → Space → ℝ;  v : Multiset ℕ → ℝ;  l : d ≤ n;  o : ON n e;  q : ∀ i < d, e i = (E i).f
  --> ⊢ ((B + ECON) * SS n 19 fun m => v m ^ 2) ≤ (sys 19 (fun x => uN x + phi x) wK ECON).energy (wf n e 19 v)
  · have k := H n (fun i => OS.mk (e i) (o.orb i)) v l (fun i hi j hj => (bS_eq _ _).trans (o.on i hi j hj)) fun i hi => Subtype.ext (q i hi)
    --> k : (B * SS n 19 fun m => v m ^ 2) ≤ (19 * SS n 18 fun m => hT (lin n (fun i => v (i ::ₘ m)) fun i => OS.mk (e i) ⋯)) + 171 * SS n 17 fun m => ((rW wK) (two n (fun i j => v (i ::ₘ j ::ₘ m)) fun i => OS.mk (e i) ⋯)) (two n (fun i j => v (i ::ₘ j ::ₘ m)) fun i => OS.mk (e i) ⋯)
    refine le_of_le_of_eq ?_ (energy_os (e := fun i => OS.mk (e i) (o.orb i)) o (w_add w_uN w_phi) w_wK ECON v).symm
    --> ⊢ … ≤ ((19 * SS n 18 fun m => ((bT + bW fun x => uN x + phi x) (lin n (fun i => v (i ::ₘ m)) fun i => OS.mk (e i) ⋯)) (lin n (fun i => v (i ::ₘ m)) fun i => OS.mk (e i) ⋯)) + 171 * SS n 17 fun m => ((rW wK) (two n (fun i j => v (i ::ₘ j ::ₘ m)) fun i => OS.mk (e i) ⋯)) (two n (fun i j => v (i ::ₘ j ::ₘ m)) fun i => OS.mk (e i) ⋯)) + ECON * SS n 19 fun m => v m ^ 2
    simp only [LinearMap.add_apply, bW_add w_uN w_phi]
    --> ⊢ … ≤ ((19 * SS n 18 fun m => (bT …) … + (((bW uN) (lin n (fun i => v (i ::ₘ m)) fun i => OS.mk (e i) ⋯)) (lin n (fun i => v (i ::ₘ m)) fun i => OS.mk (e i) ⋯) + ((bW phi) (lin n (fun i => v (i ::ₘ m)) fun i => OS.mk (e i) ⋯)) (lin n (fun i => v (i ::ₘ m)) fun i => OS.mk (e i) ⋯))) + …) + ECON * SS n 19 fun m => v m ^ 2
    simp only [hT] at k
    --> k : (B * SS n 19 fun m => v m ^ 2) ≤ (19 * SS n 18 fun m => (bT …) (lin n (fun i => v (i ::ₘ m)) fun i => OS.mk (e i) ⋯) + (((bW uN) (lin n (fun i => v (i ::ₘ m)) fun i => OS.mk (e i) ⋯)) (lin n (fun i => v (i ::ₘ m)) fun i => OS.mk (e i) ⋯) + ((bW phi) (lin n (fun i => v (i ::ₘ m)) fun i => OS.mk (e i) ⋯)) (lin n (fun i => v (i ::ₘ m)) fun i => OS.mk (e i) ⋯))) + …
    linarith
  --> ⊢ (sys 19 (fun x => uN x + phi x) wK ECON).energy ψ ≤ particles.energy ψ
  · rw [energy_part, QM.energy_eq w t.trial, QM.energy_eq w' t.trial]
    --> ⊢ ∑ i, (∫ (x : Config 19), gradSqOf i ψ x) / (2 * ….mass i) + ∫ (x : Fin 19 → Space), (sys 19 (fun x => uN x + phi x) wK ECON).potential x * ψ x ^ 2 ≤ ∑ i, (∫ (x : Config 19), gradSqOf i ψ x) / (2 * (sys 19 uN (fun x => ‖x‖⁻¹) ENUC).mass i) + ∫ (x : Fin 19 → Space), (sys 19 uN (fun x => ‖x‖⁻¹) ENUC).potential x * ψ x ^ 2
    have i : ∀ V : Config 19 → ℝ, Weight V → Integrable fun x => V x * ψ x ^ 2 := fun V hV => by have := t.trial; /-> V : Config 19 → ℝ;  hV : Weight V;  this : Trial ψ  ⊢ Integrable (fun x => V x * ψ x ^ 2) volume -/ fun_prop
    exact add_le_add le_rfl (integral_mono (i _ w) (i _ w') fun x => mul_le_mul_of_nonneg_right (ons_le h x) (sq_nonneg _))

end BB
end
end

-- Module BOne
def BOne.Facts : Prop :=
  (((Numerics.«nsL») ≤ (Numerics.«nM»)) ∧ ((0 : ℝ) < (Numerics.«TH3»))) ∧
  True
section
noncomputable section
namespace BB
open QM Finset Real MeasureTheory
open Numerics (ndL nsL noL gCL la LB PC oP ZT NZ TT nM RH LAM TH3 ph1 ph2 p2c p2g p2x mg mh mm mEm msE muD mUc mRo mvec mAp mfm HH1 tri)

theorem lin_lin {V : Type} [AddCommGroup V] [Module ℝ V] (n m : ℕ) (x : ℕ → ℝ) (c : ℕ → ℕ → ℝ) (v : ℕ → V) :
    lin m (fun k => ∑ a ∈ range n, x a * c a k) v = lin n x fun a => lin m (c a) v := by
  rw [lin_sum]; /-> ⊢ ∑ a ∈ range n, lin m (fun k => x a * c a k) v = lin n x fun a => lin m (c a) v -/ exact sum_congr rfl fun a _ => lin_mul _

theorem sum_pad {V : Type} [AddCommGroup V] {d n : ℕ} (h : d ≤ n) (F : ℕ → V) :
    ∑ i ∈ range n, (if i < d then F i else 0) = ∑ i ∈ range d, F i := by
  rw [← sum_filter]; congr 1; ext i; simp only [mem_filter, mem_range]; omega

theorem ONS.coef {n e} (h : ONS n e) {b : ℕ} (hb : b < n) (c : ℕ → ℝ) : bS (e b) (lin n c e) = c b := by
  rw [linR, sum_congr rfl fun a ha => by rw [h b hb a (mem_range.1 ha)]]; /-> ⊢ (∑ a ∈ range n, c a * if b = a then 1 else 0) = c b -/ simp [hb]

def phi2 (x : Space) : ℝ := phi x * phi x
theorem w_phi2 : Weight phi2 := (rapid_phi.mul_slow rapid_phi.slow).weight

theorem ph1_eq (i j) : ph1 i j = bW phi (lob i) (lob j) :=
  (lob_gauss 12 PC (fun t => la (oP + t)) (fun t => LB (oP + t)) (fun _ => la_pos _) i j).symm

theorem ph2_eq (i j) : ph2 i j = bW phi2 (lob i) (lob j) := by
  have : phi2 = fun x => ∑ t ∈ range (tri 12), p2c t * gs (p2g t) (pt (p2x t)) x := by
    funext x
    --> x : Space  ⊢ phi2 x = ∑ t ∈ range (tri 12), p2c t * gs (p2g t) (pt (p2x t)) x
    rw [phi2, phi, sum_mul_sum, sum_prs]
    --> ⊢ ∑ p ∈ range (tri 12), Numerics.hw p * (PC (Numerics.pa p) * (lob (oP + Numerics.pa p)).f x * (PC (Numerics.pb p) * (lob (oP + Numerics.pb p)).f x) + PC (Numerics.pb p) * (lob (oP + Numerics.pb p)).f x * (PC (Numerics.pa p) * (lob (oP + Numerics.pa p)).f x)) = …
    refine sum_congr rfl fun p _ => ?_
    --> p : ℕ;  x✝ : p ∈ range (tri 12)  ⊢ … = p2c p * gs (p2g p) (pt (p2x p)) x
    have := lob_mul (oP + Numerics.pa p) (oP + Numerics.pb p) x
    --> this : (lob (oP + Numerics.pa p)).f x * (lob (oP + Numerics.pb p)).f x = rexp (-Numerics.lmu (oP + Numerics.pa p) (oP + Numerics.pb p) * Numerics.ldd (oP + Numerics.pa p) (oP + Numerics.pb p)) * gs (la (oP + Numerics.pa p) + la (oP + Numerics.pb p)) (pt (Numerics.lpx (oP + Numerics.pa p) (oP + Numerics.pb p))) x
    change _ = _ * gs (p2g p) (pt (p2x p)) x at this
    --> this : … = … * gs (p2g p) (pt (p2x p)) x
    rw [p2c]
    --> ⊢ … = Numerics.hw p * 2 * PC (Numerics.pa p) * PC (Numerics.pb p) * rexp (-Numerics.lmu (oP + Numerics.pa p) (oP + Numerics.pb p) * Numerics.ldd (oP + Numerics.pa p) (oP + Numerics.pb p)) * gs (p2g p) (pt (p2x p)) x
    linear_combination (Numerics.hw p * 2 * PC (Numerics.pa p) * PC (Numerics.pb p)) * this
  rw [this]
  --> ⊢ ph2 i j = ((bW fun x => ∑ t ∈ range (tri 12), p2c t * gs (p2g t) (pt (p2x t)) x) (lob i)) (lob j)
  exact (lob_gauss (tri 12) p2c p2g p2x (fun _ => pe_pos _ _) i j).symm

def bb0 : BF OS := (1 - 1 / TH3) • bT + (0.75 : ℝ) • bS + bW phi + (-16 : ℝ) • bW phi2 + (-1 : ℝ) • ∑ a ∈ range 6, (NZ a * (1 + 1 / TT a)) • bW (kV a)

theorem bb0_eq (f g) : bb0 f g = (1 - 1 / TH3) * bT f g + 0.75 * bS f g + bW phi f g - 16 * bW phi2 f g -
    ∑ a ∈ range 6, NZ a * (1 + 1 / TT a) * bW (kV a) f g := by
  simp only [bb0, LinearMap.add_apply, LinearMap.smul_apply, LinearMap.sum_apply, smul_eq_mul]; /-> ⊢ … + -16 * ((bW phi2) f) g + -1 * ∑ x ∈ range 6, NZ x * (1 + 1 / TT x) * ((bW (kV x)) f) g = (1 - 1 / TH3) * (bT f) g + 0.75 * (bS f) g + ((bW phi) f) g - 16 * ((bW phi2) f) g - … -/ ring

def bF (t : ℕ) : BF OS := if t < 6 then bW (kR t) else if t = 7 then bb0 else if t = 8 then bC else if t = 9 then bW phi else bS

theorem bF_comm (t f g) : bF t f g = bF t g f := by
  unfold bF; /-> ⊢ ((if t < 6 then bW (kR t) else if t = 7 then bb0 else if t = 8 then bC else if t = 9 then bW phi else bS) f) g = ((if t < 6 then bW (kR t) else if t = 7 then bb0 else if t = 8 then bC else if t = 9 then bW phi else bS) g) f -/ split_ifs <;> simp only [bb0_eq, bW_comm _ f g, bT_comm f g, bS_comm f g, bC_comm f g]

theorem mm_eq (t i j) : mm t i j = bF t (lobL i) (lobL j) := by
  refine sym_tab (A := fun i j => mh i j t) (F := fun i j => bF t (lobL i) (lobL j)) (fun _ _ => bF_comm _ _ _) (fun i j l => ?_) i j
  --> l : j ≤ i  ⊢ mh i j t = ((bF t) (lobL i)) (lobL j)
  simp only [mh, if_pos l, mg, bF, lobL]
  split_ifs <;> simp only [bb0_eq, mR_eq, mT_eq, mS_eq, mC_eq, mV_eq, ph1_eq, ph2_eq]

def mv (t a : ℕ) : OS := lin nM (mvec t a) lobL
def uu (a : ℕ) : OS := lin nM (mUc a) lobL

theorem mfm_eq (t u a b) : mfm t u a b = bF t (mv t a) (mv u b) := by
  rw [mv, mv, linR]; /-> ⊢ mfm t u a b = ∑ i ∈ range nM, mvec u b i * ((bF t) (lin nM (mvec t a) lobL)) (lobL i) -/ simp only [linL, mfm, mAp, mm_eq]

theorem mEm_eq (h : BOne.Facts) (a) : lin nM (mEm a) lobL = orbL a := by
  simp only [lin, mEm, orbL, ite_smul, zero_smul]; /-> ⊢ (∑ i ∈ range nM, if i < nsL then gCL a i • lobL i else 0) = ∑ i ∈ range nsL, gCL a i • lobL i -/ exact sum_pad h.1.1 _

theorem uu_on (o : BTrL.Facts) (h : BOne.Facts) (a) {b} (hb : b < ndL) : bS (orbL b) (uu a) = if a = b then 1 else 0 := by
  have s : ∀ j, msE b j = bS (orbL b) (lobL j) := fun j => by rw [orbL, linL]; /-> j : ℕ  ⊢ msE b j = ∑ i ∈ range nsL, gCL b i * (bS (lobL i)) (lobL j) -/ simp [msE, mm_eq, bF]
  unfold uu mUc
  --> ⊢ (bS (orbL b)) (lin nM (fun i => RH 7 a i + ∑ b ∈ range ndL, muD a b * mEm b i) lobL) = if a = b then 1 else 0
  rw [lin_add, lin_lin]; simp only [mEm_eq h]
  --> ⊢ (bS (orbL b)) (lin nM (RH 7 a) lobL + lin ndL (muD a) fun a => orbL a) = if a = b then 1 else 0
  rw [map_add, ONS.coef (onL o) hb, linR]; /-> ⊢ ∑ i ∈ range nM, RH 7 a i * (bS (orbL b)) (lobL i) + muD a b = if a = b then 1 else 0 -/ simp [muD, s]

def xs (f : OS) (a : ℕ) : ℝ := bS (orbL a) f
def er (f : OS) : OS := f - lin ndL (xs f) uu

theorem er_perp (o : BTrL.Facts) (h : BOne.Facts) (f) : ∀ b < ndL, bS (orbL b) (er f) = 0 := fun b hb => by
  --> ⊢ (bS (orbL b)) (er f) = 0
  rw [er, map_sub, linR]; /-> ⊢ (bS (orbL b)) f - ∑ i ∈ range ndL, xs f i * (bS (orbL b)) (uu i) = 0 -/ simp [uu_on o h _ hb, hb, xs]

theorem phi_ge (f w : OS) : 2 * bW phi f w ≤ bW phi2 f f + bS w w := by
  rw [bW_eq w_phi, bW_eq w_phi2, bS_eq, ← integral_add (int1 w_phi2 _ _) (int0 _ _), ← integral_const_mul]
  --> ⊢ ∫ (a : Space), 2 * (phi a * (f.f a * w.f a)) ≤ ∫ (a : Space), phi2 a * (f.f a * f.f a) + w.f a * w.f a
  refine integral_mono ((int1 w_phi _ _).const_mul _) ((int1 w_phi2 _ _).add (int0 _ _)) fun x => ?_
  --> x : Space  ⊢ 2 * (phi x * (f.f x * w.f x)) ≤ phi2 x * (f.f x * f.f x) + w.f x * w.f x
  simp only [phi2]; /-> ⊢ 2 * (phi x * (f.f x * w.f x)) ≤ phi x * phi x * (f.f x * f.f x) + w.f x * w.f x -/ nlinarith [sq_nonneg (phi x * f.f x - w.f x)]

theorem one_core (t3 : 0 < TH3) (Y e p ρ : OS) (r : ℕ → OS)
    (h : bS ρ e = ∑ a ∈ range 6, NZ a * bS (r a) e - 0.75 * bS Y e - bS p e) :
    bb0 Y Y + ∑ a ∈ range 6, NZ a / TT a * (2 * bS Y (r a) - bW (kR a) (r a) (r a)) + 16 * (2 * bW phi Y p - bS p p) +
      1 / TH3 * (2 * bS Y ρ - bC ρ ρ) + ((1 - TH3) * bT e e + bW phi e e + 0.6875 * bS e e - ∑ a ∈ range 6, ZT a * bW (kV a) e e) ≤
      hT (Y + e) + 0.75 * bS (Y + e) (Y + e) := by
  have A : ∑ a ∈ range 6, (NZ a / TT a * (2 * bS Y (r a) - bW (kR a) (r a) (r a)) + NZ a * bW (kV a) (Y + e) (Y + e)) ≤
      ∑ a ∈ range 6, (NZ a * (1 + 1 / TT a) * bW (kV a) Y Y + ZT a * bW (kV a) e e + 2 * (NZ a * bS (r a) e)) := by
    refine sum_le_sum fun a _ => ?_
    --> a : ℕ;  x✝ : a ∈ range 6  ⊢ … + … ≤ … + 2 * (NZ a * (bS (r a)) e)
    have t := TT_pos a
    --> t : 0 < TT a
    have := mul_nonneg (div_pos (NZ_pos a) t).le (sub_nonneg.2 (kV_ge a (r a) (Y - TT a • e)))
    --> this : 0 ≤ NZ a / TT a * (((bW (kV a)) (Y - TT a • e)) (Y - TT a • e) + ((bW (kR a)) (r a)) (r a) - 2 * (bS (r a)) (Y - TT a • e))
    refine sub_nonneg.1 (this.trans (le_of_eq ?_))
    --> ⊢ NZ a / TT a * (((bW (kV a)) (Y - TT a • e)) (Y - TT a • e) + ((bW (kR a)) (r a)) (r a) - 2 * (bS (r a)) (Y - TT a • e)) = … - (NZ a / TT a * (2 * (bS Y) (r a) - ((bW (kR a)) (r a)) (r a)) + NZ a * ((bW (kV a)) (Y + e)) (Y + e))
    simp only [map_add, map_sub, map_smul, LinearMap.add_apply, LinearMap.sub_apply, LinearMap.smul_apply, smul_eq_mul, ZT, bW_comm _ e Y, bS_comm Y]
    --> ⊢ NZ a / TT a * (((bW (kV a)) Y) Y - TT a * ((bW (kV a)) Y) e - TT a * (((bW (kV a)) Y) e - TT a * ((bW (kV a)) e) e) + ((bW (kR a)) (r a)) (r a) - 2 * ((bS (r a)) Y - TT a * (bS (r a)) e)) = … + NZ a * (1 + TT a) * ((bW (kV a)) e) e + 2 * (NZ a * (bS (r a)) e) - (NZ a / TT a * (2 * (bS (r a)) Y - ((bW (kR a)) (r a)) (r a)) + NZ a * (((bW (kV a)) Y) Y + ((bW (kV a)) Y) e + (((bW (kV a)) Y) e + ((bW (kV a)) e) e)))
    field_simp; /-> ⊢ NZ a * … = NZ a * (((bW (kV a)) Y) Y * (TT a + 1) + TT a * ((bW (kV a)) e) e * (1 + TT a) + TT a * 2 * (bS (r a)) e - (2 * (bS (r a)) Y - ((bW (kR a)) (r a)) (r a) + TT a * …)) -/ ring
  rw [sum_add_distrib, sum_add_distrib, sum_add_distrib, ← mul_sum] at A
  --> A : ∑ x ∈ range 6, NZ x / TT x * (2 * (bS Y) (r x) - ((bW (kR x)) (r x)) (r x)) + ∑ x ∈ range 6, NZ x * ((bW (kV x)) (Y + e)) (Y + e) ≤ ∑ x ∈ range 6, NZ x * (1 + 1 / TT x) * ((bW (kV x)) Y) Y + ∑ x ∈ range 6, ZT x * ((bW (kV x)) e) e + 2 * ∑ i ∈ range 6, NZ i * (bS (r i)) e
  have B : 1 / TH3 * (2 * bS Y ρ - bC ρ ρ) + 2 * bS ρ e + (1 - 1 / TH3) * bT Y Y + (1 - TH3) * bT e e ≤ bT (Y + e) (Y + e) := by
    have := div_nonneg (sub_nonneg.2 (poisson ρ (Y + TH3 • e))) t3.le
    --> this : 0 ≤ ((bT (Y + TH3 • e)) (Y + TH3 • e) + (bC ρ) ρ - 2 * (bS ρ) (Y + TH3 • e)) / TH3
    refine sub_nonneg.1 (this.trans (le_of_eq ?_))
    --> ⊢ ((bT (Y + TH3 • e)) (Y + TH3 • e) + (bC ρ) ρ - 2 * (bS ρ) (Y + TH3 • e)) / TH3 = (bT (Y + e)) (Y + e) - (… + (1 - TH3) * (bT e) e)
    simp only [map_add, map_smul, LinearMap.add_apply, LinearMap.smul_apply, smul_eq_mul, bT_comm e Y, bS_comm Y]
    --> ⊢ ((bT Y) Y + TH3 * (bT Y) e + TH3 * ((bT Y) e + TH3 * (bT e) e) + (bC ρ) ρ - 2 * ((bS ρ) Y + TH3 * (bS ρ) e)) / TH3 = (bT Y) Y + (bT Y) e + ((bT Y) e + (bT e) e) - (1 / TH3 * (2 * (bS ρ) Y - (bC ρ) ρ) + 2 * (bS ρ) e + (1 - 1 / TH3) * (bT Y) Y + (1 - TH3) * (bT e) e)
    field_simp; /-> ⊢ … - 2 * ((bS ρ) Y + TH3 * (bS ρ) e) = TH3 * ((bT Y) Y + (bT Y) e + ((bT Y) e + (bT e) e)) - (2 * (bS ρ) Y - (bC ρ) ρ + TH3 * 2 * (bS ρ) e + (bT Y) Y * (TH3 - 1) + TH3 * (bT e) e * (1 - TH3)) -/ ring
  have C := phi_ge Y (p - (1 / 16 : ℝ) • e)
  --> C : 2 * ((bW phi) Y) (p - (1 / 16) • e) ≤ ((bW phi2) Y) Y + (bS (p - (1 / 16) • e)) (p - (1 / 16) • e)
  simp only [map_sub, map_smul, LinearMap.sub_apply, LinearMap.smul_apply, smul_eq_mul, bS_comm e p] at C
  --> C : 2 * (((bW phi) Y) p - 1 / 16 * ((bW phi) Y) e) ≤ ((bW phi2) Y) Y + ((bS p) p - 1 / 16 * (bS p) e - 1 / 16 * ((bS p) e - 1 / 16 * (bS e) e))
  have ex : ∀ k, bW k (Y + e) (Y + e) = bW k Y Y + 2 * bW k Y e + bW k e e := fun k => by
    --> k : Space → ℝ  ⊢ ((bW k) (Y + e)) (Y + e) = ((bW k) Y) Y + 2 * ((bW k) Y) e + ((bW k) e) e
    simp only [map_add, LinearMap.add_apply, bW_comm _ e Y]; /-> ⊢ ((bW k) Y) Y + ((bW k) Y) e + (((bW k) Y) e + ((bW k) e) e) = ((bW k) Y) Y + 2 * ((bW k) Y) e + ((bW k) e) e -/ ring
  have es : bS (Y + e) (Y + e) = bS Y Y + 2 * bS Y e + bS e e := ex _
  rw [hT, bW_uN, bb0_eq, ex phi, es]
  --> ⊢ (1 - 1 / TH3) * (bT Y) Y + 0.75 * (bS Y) Y + ((bW phi) Y) Y - 16 * ((bW phi2) Y) Y - ∑ a ∈ range 6, NZ a * (1 + 1 / TT a) * ((bW (kV a)) Y) Y + … + … + 1 / TH3 * (2 * (bS Y) ρ - (bC ρ) ρ) + … ≤ (bT (Y + e)) (Y + e) + (-∑ a ∈ range 6, NZ a * ((bW (kV a)) (Y + e)) (Y + e) + (((bW phi) Y) Y + 2 * ((bW phi) Y) e + ((bW phi) e) e)) + 0.75 * ((bS Y) Y + 2 * (bS Y) e + (bS e) e)
  linarith

theorem one_le (o : BTrL.Facts) (h : BOne.Facts) (f : OS) :
    qf ndL HH1 (xs f) + ((1 - TH3) * bT (er f) (er f) + bW phi (er f) (er f) + 0.6875 * bS (er f) (er f) -
      ∑ a ∈ range 6, ZT a * bW (kV a) (er f) (er f)) ≤ hT f + 0.75 * bS f f := by
  have pe := er_perp o h f
  --> pe : ∀ b < ndL, (bS (orbL b)) (er f) = 0
  have m1 : ∀ t < 7, mv t = fun a => lin nM (RH t a) lobL := fun t ht => by funext a; unfold mv mvec; /-> t : ℕ;  ht : t < 7;  a : ℕ  ⊢ lin nM (fun i => if t < 7 then RH t a i else if t = 8 then mRo a i else mUc a i) lobL = lin nM (RH t a) lobL -/ simp only [if_pos ht]
  have m7 : mv 7 = uu := rfl
  have m9 : mv 9 = uu := rfl
  have m10 : mv 10 = uu := rfl
  have r : ∀ a, bS (mv 8 a) (er f) = ∑ t ∈ range 6, NZ t * bS (mv t a) (er f) - 0.75 * bS (uu a) (er f) - bS (mv 6 a) (er f) := fun a => by
    --> a : ℕ
    --> ⊢ (bS (mv 8 a)) (er f) = ∑ t ∈ range 6, NZ t * (bS (mv t a)) (er f) - 0.75 * (bS (uu a)) (er f) - (bS (mv 6 a)) (er f)
    rw [show mv 8 a = lin nM (mRo a) lobL from rfl]; unfold mRo
    --> ⊢ (bS (lin nM (fun i => ∑ t ∈ range 6, NZ t * RH t a i - 0.75 * mUc a i - RH 6 a i + ∑ b ∈ range ndL, LAM a b * mEm b i) lobL)) (er f) = …
    rw [lin_add, lin_sub, lin_sub, lin_mul, lin_lin, lin_lin]
    --> ⊢ (bS ((lin 6 NZ fun a_1 => lin nM (RH a_1 a) lobL) - 0.75 • lin nM (mUc a) lobL - lin nM (RH 6 a) lobL + lin ndL (LAM a) fun a => lin nM (mEm a) lobL)) (er f) = …
    simp only [mEm_eq h, map_add, map_sub, map_smul, LinearMap.add_apply, LinearMap.sub_apply, LinearMap.smul_apply, smul_eq_mul]
    --> ⊢ (bS …) (er f) - 0.75 * (bS (lin nM (mUc a) lobL)) (er f) - (bS (lin nM (RH 6 a) lobL)) (er f) + (bS (lin ndL (LAM a) fun a => orbL a)) (er f) = …
    rw [linL (n := ndL), sum_eq_zero fun a ha => by rw [pe a (mem_range.1 ha), mul_zero], add_zero, linL (n := 6), m1 6 (by omega)]
    --> ⊢ ∑ i ∈ range 6, NZ i * (bS (lin nM (RH i a) lobL)) (er f) - … - (bS (lin nM (RH 6 a) lobL)) (er f) = … - (bS ((fun a => lin nM (RH 6 a) lobL) a)) (er f)
    congr 2
  have K := one_core h.1.2 (lin ndL (xs f) uu) (er f) (lin ndL (xs f) (mv 6)) (lin ndL (xs f) (mv 8)) (fun t => lin ndL (xs f) (mv t)) (by
    --> ⊢ (bS (lin ndL (xs f) (mv 8))) (er f) = ∑ a ∈ range 6, NZ a * (bS (lin ndL (xs f) (mv a))) (er f) - 0.75 * (bS (lin ndL (xs f) uu)) (er f) - (bS (lin ndL (xs f) (mv 6))) (er f)
    simp only [linL, r, mul_sub, sum_sub_distrib, mul_sum]
    --> ⊢ ∑ x ∈ range ndL, ∑ i ∈ range 6, xs f x * (NZ i * (bS (mv i x)) (er f)) - ∑ x ∈ range ndL, xs f x * (0.75 * (bS (uu x)) (er f)) - ∑ x ∈ range ndL, xs f x * (bS (mv 6 x)) (er f) = ∑ x ∈ range 6, ∑ i ∈ range ndL, NZ x * (xs f i * (bS (mv x i)) (er f)) - ∑ i ∈ range ndL, 0.75 * (xs f i * (bS (uu i)) (er f)) - ∑ i ∈ range ndL, xs f i * (bS (mv 6 i)) (er f)
    rw [sum_comm]; /-> ⊢ ∑ y ∈ range 6, ∑ x ∈ range ndL, xs f x * (NZ y * (bS (mv y x)) (er f)) - … - … = … -/ simp only [mul_left_comm])
  rw [show lin ndL (xs f) uu + er f = f by rw [er]; abel] at K
  refine le_trans (add_le_add (le_of_eq ?_) le_rfl) K
  unfold HH1
  simp only [qf_add, qf_sum, qf_mul, qf_sub, mfm_eq, qf_lin, m7, m9, m10]
  simp [sum_range_succ, bF]

end BB
end
end

-- Module BCloud
def BCloud.Facts : Prop :=
  (∀ «n» : ℕ, «n» < (Numerics.«nN») → (((Numerics.«cCH» «n») ≠ (0 : ℕ)) ∨ ((∀ «d» : ℕ, «d» < (3 : ℕ) → ((0 : ℝ) < (Numerics.«cH» «n» «d»))) ∧ ((∀ «k» : ℕ, «k» < (Numerics.«cLen» «n») → ((Numerics.«cIx» «n» «k») < (Numerics.«cIx» «n» («k» + (1 : ℕ))))) ∧ ((0 : ℕ) < … (the rest restates the numerics in Lean)
section
noncomputable section
namespace BB
open QM Finset Real
open Numerics (NZ NX TT ZT nQ nN cTH cEP CQ cLO cHI cCH cAX cST cLI cA cWU cWL cM cH cX gUp gLo gMx cUp cDn cMx cLen cIx cRd cLeaf)

def g1 (q d : ℕ) (t : ℝ) : ℝ := exp (-cA q * (t - CQ q d) ^ 2) + exp (-cA q * (t - cM q d) ^ 2)
def orbit (q : ℕ) (x : ℕ → ℝ) : ℝ := ∏ d ∈ range 3, g1 q d (x d)
def vreg (x : ℕ → ℝ) : ℝ := ∑ a ∈ range 6, ZT a / √(∑ d ∈ range 3, (x d - NX a d) ^ 2 + 0.000000059604644775390625)
def Good (x : ℕ → ℝ) : Prop := ∑ q ∈ range nQ, cWU q * orbit q x ≤ cTH ∧ vreg x ≤ ∑ q ∈ range nQ, cWL q * orbit q x + cEP

theorem g1_pos (q d t) : 0 < g1 q d t := by unfold g1; /-> ⊢ 0 < rexp (-cA q * (t - CQ q d) ^ 2) + rexp (-cA q * (t - cM q d) ^ 2) -/ positivity
theorem orbit_pos (q x) : 0 < orbit q x := prod_pos fun _ _ => g1_pos _ _ _
theorem cA_nn (q) : 0 ≤ cA q := abs_nonneg _
theorem cWU_nn (q) : 0 ≤ cWU q := abs_nonneg _
theorem cWL_nn (q) : 0 ≤ cWL q := abs_nonneg _

theorem gUp_le {a l : ℝ} (ha : 0 ≤ a) (l0 : 0 ≤ l) (l1 : l ≤ 1) (c h x : ℝ) :
    exp (-a * (x + l * h - c) ^ 2) ≤ (1 - l) * gUp a c h x + l * gUp a c h (x + h) := by
  refine le_trans (exp_le_exp.2 ?_) (convexOn_exp.2 (Set.mem_univ _) (Set.mem_univ _) (sub_nonneg.2 l1) l0 (by ring))
  --> ⊢ -a * (x + l * h - c) ^ 2 ≤ (1 - l) • (a * h ^ 2 / 4 - a * (x - c) ^ 2) + l • (a * h ^ 2 / 4 - a * (x + h - c) ^ 2)
  simp only [smul_eq_mul]
  --> ⊢ -a * (x + l * h - c) ^ 2 ≤ (1 - l) * (a * h ^ 2 / 4 - a * (x - c) ^ 2) + l * …
  have : 0 ≤ a * (h * (l - 1 / 2)) ^ 2 := by positivity
  linarith

theorem exp_cut {u δ D : ℝ} (h : δ ^ 2 ≤ D) (h1 : δ ≤ 1) : exp (u - δ) * max (1 - D) 0 ≤ exp u * (1 - δ) := by
  have := add_one_le_exp δ
  --> this : δ + 1 ≤ rexp δ
  have p := sub_nonneg.2 h1
  --> p : 0 ≤ 1 - δ
  calc _ ≤ exp (u - δ) * (exp δ * (1 - δ)) := by gcongr; /-> ⊢ max (1 - D) 0 ≤ rexp δ * (1 - δ) -/ exact max_le (by nlinarith) (by positivity)
    _ = _ := by rw [← mul_assoc, ← exp_add, sub_add_cancel]

theorem gLo_le {a l h : ℝ} (ha : 0 ≤ a) (l0 : 0 ≤ l) (l1 : l ≤ 1) (hh : 0 < h) (c x : ℝ) :
    (1 - l) * gLo a c h x + l * gLo a c h (x + h) ≤ exp (-a * (x + l * h - c) ^ 2) := by
  obtain ⟨δ, hδ⟩ : ∃ δ, δ = -(a * h * (x - c + h / 2)) := ⟨_, rfl⟩
  obtain ⟨u, hu⟩ : ∃ u, u = -a * (x - c) ^ 2 + δ := ⟨_, rfl⟩
  have b : ∀ y, y = x ∨ y = x + h → δ ^ 2 ≤ (a * h * (|y - c| + h / 2)) ^ 2 := fun y hy => by
    --> y : ℝ;  hy : y = x ∨ y = x + h  ⊢ δ ^ 2 ≤ (a * h * (|y - c| + h / 2)) ^ 2
    rw [hδ, neg_sq, mul_pow (a * h), mul_pow (a * h)]
    --> ⊢ (a * h) ^ 2 * (x - c + h / 2) ^ 2 ≤ (a * h) ^ 2 * (|y - c| + h / 2) ^ 2
    have := le_abs_self (y - c); have := neg_abs_le (y - c)
    --> this✝ : y - c ≤ |y - c|;  this : -|y - c| ≤ y - c
    refine mul_le_mul_of_nonneg_left (sq_le_sq' ?_ ?_) (sq_nonneg _) <;> rcases hy with hy | hy <;> linarith
  have b0 := b x (.inl rfl); have b1 := b _ (.inr rfl)
  --> b0 : δ ^ 2 ≤ (a * h * (|x - c| + h / 2)) ^ 2;  b1 : δ ^ 2 ≤ (a * h * (|x + h - c| + h / 2)) ^ 2
  have p := sub_nonneg.2 l1
  --> p : 0 ≤ 1 - l
  simp only [gLo]
  --> ⊢ (1 - l) * (rexp (-a * (x - c) ^ 2) * max (1 - (a * h * (|x - c| + h / 2)) ^ 2) 0) + l * (rexp (-a * (x + h - c) ^ 2) * max (1 - (a * h * (|x + h - c| + h / 2)) ^ 2) 0) ≤ rexp (-a * (x + l * h - c) ^ 2)
  rcases le_total (δ ^ 2) 1 with k | k
  --> k : δ ^ 2 ≤ 1
  · obtain ⟨k0, k1⟩ := abs_le.1 ((sq_le_one_iff_abs_le_one δ).1 k)
    --> k0 : -1 ≤ δ;  k1 : δ ≤ 1
    rw [show -a * (x - c) ^ 2 = u - δ by linarith, show -a * (x + h - c) ^ 2 = u - -δ by rw [hu, hδ]; /-> ⊢ -a * (x + h - c) ^ 2 = -a * (x - c) ^ 2 + -(a * h * (x - c + h / 2)) - - -(a * h * (x - c + h / 2)) -/ ring]
    --> ⊢ (1 - l) * (rexp (u - δ) * …) + l * (rexp (u - -δ) * …) ≤ rexp (-a * (x + l * h - c) ^ 2)
    calc _ ≤ (1 - l) * (exp u * (1 - δ)) + l * (exp u * (1 - -δ)) :=
          add_le_add (mul_le_mul_of_nonneg_left (exp_cut b0 k1) p) (mul_le_mul_of_nonneg_left (exp_cut (by rwa [neg_sq]) (by linarith)) l0)
      _ = exp u * ((2 * l - 1) * δ + 1) := by ring
      _ ≤ exp u * exp ((2 * l - 1) * δ) := by gcongr; /-> ⊢ (2 * l - 1) * δ + 1 ≤ rexp ((2 * l - 1) * δ) -/ exact add_one_le_exp _
      _ ≤ _ := by
        rw [← exp_add, exp_le_exp, hu, hδ]
        --> ⊢ -a * (x - c) ^ 2 + -(a * h * (x - c + h / 2)) + (2 * l - 1) * -(a * h * (x - c + h / 2)) ≤ -a * (x + l * h - c) ^ 2
        have : 0 ≤ a * h ^ 2 * l * (1 - l) := by positivity
        linarith
  --> k : 1 ≤ δ ^ 2
  · rw [max_eq_right (by linarith), max_eq_right (by linarith)]; /-> ⊢ (1 - l) * (rexp (-a * (x - c) ^ 2) * 0) + l * (rexp (-a * (x + h - c) ^ 2) * 0) ≤ rexp (-a * (x + l * h - c) ^ 2) -/ simp [exp_nonneg]

theorem gMx_le {a l u t : ℝ} (ha : 0 ≤ a) (h : l ≤ t ∧ t ≤ u) (c : ℝ) : exp (-a * (t - c) ^ 2) ≤ gMx a c l u := by
  have := le_abs_self (t - c); have := neg_abs_le (t - c)
  --> this✝ : t - c ≤ |t - c|;  this : -|t - c| ≤ t - c
  rw [gMx, exp_le_exp, neg_mul, neg_mul, neg_le_neg_iff, ← sq_abs (t - c)]
  --> ⊢ a * max (max (l - c) (c - u)) 0 ^ 2 ≤ a * |t - c| ^ 2
  exact mul_le_mul_of_nonneg_left (pow_le_pow_left₀ (le_max_right _ _) (max_le (max_le (by linarith [h.1]) (by linarith [h.2])) (abs_nonneg _)) 2) ha

def av (l : ℝ) (i : ℕ) (f : ℕ → ℝ) : ℝ := (1 - l) * f i + l * f (i + 1)
def av3 (l : ℕ → ℝ) (I : ℕ → ℕ) (F : ℕ → ℕ → ℕ → ℝ) : ℝ := av (l 0) (I 0) fun i => av (l 1) (I 1) fun j => av (l 2) (I 2) fun k => F i j k

theorem av3_sum (l I) (s : Finset ℕ) (F : ℕ → ℕ → ℕ → ℕ → ℝ) : av3 l I (fun i j k => ∑ a ∈ s, F a i j k) = ∑ a ∈ s, av3 l I (F a) := by
  simp only [av3, av, sum_add_distrib, ← mul_sum]
theorem av3_add (l I) (F : ℕ → ℕ → ℕ → ℝ) (c : ℝ) : av3 l I (fun i j k => F i j k + c) = av3 l I F + c := by
  simp only [av3, av]; ring
theorem av3_const (l I) (c : ℝ) : av3 l I (fun _ _ _ => c) = c := by simp only [av3, av]; /-> ⊢ (1 - l 0) * ((1 - l 1) * ((1 - l 2) * c + l 2 * c) + l 1 * ((1 - l 2) * c + l 2 * c)) + l 0 * ((1 - l 1) * ((1 - l 2) * c + l 2 * c) + l 1 * ((1 - l 2) * c + l 2 * c)) = c -/ ring
theorem av3_prod (l I) (c : ℝ) (f : ℕ → ℕ → ℝ) : av3 l I (fun i j k => c * f 0 i * f 1 j * f 2 k) = c * ∏ d ∈ range 3, av (l d) (I d) (f d) := by
  simp only [av3, av, prod_range_succ, prod_range_zero]; ring

theorem tangent {z s t : ℝ} (hz : 0 < z) (hs : 0 < s) (ht : 0 < t) : z / √s + z / (2 * s * √s) * (s - t) ≤ z / √t := by
  obtain ⟨a, ha, rfl⟩ : ∃ a, 0 < a ∧ s = a ^ 2 := ⟨√s, sqrt_pos.2 hs, (sq_sqrt hs.le).symm⟩
  --> ⊢ z / √(a ^ 2) + z / (2 * a ^ 2 * √(a ^ 2)) * (a ^ 2 - t) ≤ z / √t
  obtain ⟨b, hb, rfl⟩ : ∃ a, 0 < a ∧ t = a ^ 2 := ⟨√t, sqrt_pos.2 ht, (sq_sqrt ht.le).symm⟩
  --> ⊢ z / √(a ^ 2) + z / (2 * a ^ 2 * √(a ^ 2)) * (a ^ 2 - b ^ 2) ≤ z / √(b ^ 2)
  rw [sqrt_sq ha.le, sqrt_sq hb.le, ← sub_nonneg]
  --> ⊢ 0 ≤ z / b - (z / a + z / (2 * a ^ 2 * a) * (a ^ 2 - b ^ 2))
  have : 0 ≤ z * (a - b) ^ 2 * (2 * a + b) / (2 * a ^ 3 * b) := by positivity
  refine this.trans_eq ?_
  --> ⊢ z * (a - b) ^ 2 * (2 * a + b) / (2 * a ^ 3 * b) = z / b - (z / a + z / (2 * a ^ 2 * a) * (a ^ 2 - b ^ 2))
  field_simp; /-> ⊢ (a - b) ^ 2 * (a * 2 + b) = a ^ 3 * 2 - b * (a ^ 2 * 2 + (a ^ 2 - b ^ 2)) -/ ring

theorem pos_ite {P : Prop} {i : Decidable P} (h : 0 < (@ite ℕ P i 1 0)) : P := by by_contra c; simp [c] at h

theorem leaf_good {n : ℕ} (hp : ∀ d < 3, 0 < cH n d) (hi : ∀ k < cLen n, cIx n k < cIx n (k + 1)) (H : 0 < cLeaf n)
    (x : ℕ → ℝ) (hx : ∀ d < 3, cLO n d ≤ x d ∧ x d ≤ cHI n d) : Good x := by
  have sub : ∀ F : ℕ → ℝ, (∀ q, 0 ≤ F q) → ∑ k ∈ range (cLen n), F (cIx n k) ≤ ∑ q ∈ range nQ, F q := fun F hF => by
    --> F : ℕ → ℝ;  hF : ∀ (q : ℕ), 0 ≤ F q  ⊢ ∑ k ∈ range (cLen n), F (cIx n k) ≤ ∑ q ∈ range nQ, F q
    have : ∀ m ≤ cLen n, ∑ k ∈ range m, F (cIx n k) ≤ ∑ q ∈ range (cIx n m), F q := fun m => by
      --> m : ℕ  ⊢ m ≤ cLen n → ∑ k ∈ range m, F (cIx n k) ≤ ∑ q ∈ range (cIx n m), F q
      induction m with
      --> ⊢ 0 ≤ cLen n → ∑ k ∈ range 0, F (cIx n k) ≤ ∑ q ∈ range (cIx n 0), F q
      | zero => exact fun _ => by simpa using sum_nonneg fun q _ => hF q
      | succ m ih =>
        --> ih : m ≤ cLen n → ∑ k ∈ range m, F (cIx n k) ≤ ∑ q ∈ range (cIx n m), F q
        --> ⊢ m + 1 ≤ cLen n → ∑ k ∈ range (m + 1), F (cIx n k) ≤ ∑ q ∈ range (cIx n (m + 1)), F q
        intro hm
        --> hm : m + 1 ≤ cLen n
        refine le_trans ?_ (sum_le_sum_of_subset_of_nonneg (range_mono (hi m hm)) fun q _ _ => hF q)
        --> ⊢ ∑ k ∈ range (m + 1), F (cIx n k) ≤ ∑ i ∈ range (cIx n m).succ, F i
        rw [sum_range_succ, sum_range_succ]; /-> ⊢ ∑ x ∈ range m, F (cIx n x) + F (cIx n m) ≤ ∑ x ∈ range (cIx n m), F x + F (cIx n m) -/ linarith [ih (by omega)]
    have e : cIx n (cLen n) = nQ := by simp [cIx]
    exact e ▸ this _ le_rfl
  have ex : ∀ d < 3, ∃ (i : ℕ) (l : ℝ), i < 8 ∧ 0 ≤ l ∧ l ≤ 1 ∧ x d = cX n d i + l * cH n d := fun d hd => by
    --> d : ℕ;  hd : d < 3  ⊢ ∃ i l, i < 8 ∧ 0 ≤ l ∧ l ≤ 1 ∧ x d = cX n d i + l * cH n d
    have p := hp d hd
    --> p : 0 < cH n d
    obtain ⟨t, ht⟩ : ∃ t, x d = cLO n d + cH n d * t := ⟨(x d - cLO n d) / cH n d, by field_simp; /-> ⊢ x d = cLO n d + (x d - cLO n d) -/ ring⟩
    have e : cH n d = (cHI n d - cLO n d) / 8 := rfl
    obtain ⟨a, b⟩ := hx d hd
    --> a : cLO n d ≤ x d;  b : x d ≤ cHI n d
    have t0 : 0 ≤ t := by nlinarith
    have t8 : t ≤ 8 := by nlinarith
    rcases t8.eq_or_lt with rfl | t8
    --> ht : x d = cLO n d + cH n d * 8;  t0 : 0 ≤ 8;  t8 : 8 ≤ 8
    · exact ⟨7, 1, by norm_num, by norm_num, le_rfl, by rw [ht, cX]; push_cast; /-> ⊢ cLO n d + cH n d * 8 = cLO n d + cH n d * 7 + 1 * cH n d -/ ring⟩
    --> t8 : t < 8
    · exact ⟨⌊t⌋₊, t - ⌊t⌋₊, (Nat.floor_lt t0).2 (by simpa using t8), sub_nonneg.2 (Nat.floor_le t0), by linarith [Nat.lt_floor_add_one t], by rw [ht, cX]; /-> ⊢ cLO n d + cH n d * t = cLO n d + cH n d * ↑⌊t⌋₊ + (t - ↑⌊t⌋₊) * cH n d -/ ring⟩
  choose! I l hI l0 l1 e using ex
  --> I : ℕ → ℕ;  l : ℕ → ℝ;  hI : ∀ d < 3, I d < 8;  l0 : ∀ d < 3, 0 ≤ l d;  l1 : ∀ d < 3, l d ≤ 1
  --> e : ∀ d < 3, x d = cX n d (I d) + l d * cH n d
  have m1 : ∀ d < 3, ∀ f g : ℕ → ℝ, (∀ i < 9, f i ≤ g i) → av (l d) (I d) f ≤ av (l d) (I d) g := fun d hd f g h => by
    --> d : ℕ;  hd : d < 3;  f g : ℕ → ℝ;  h : ∀ i < 9, f i ≤ g i  ⊢ av (l d) (I d) f ≤ av (l d) (I d) g
    have := hI d hd
    --> this : I d < 8
    exact add_le_add (mul_le_mul_of_nonneg_left (h _ (by omega)) (sub_nonneg.2 (l1 d hd))) (mul_le_mul_of_nonneg_left (h _ (by omega)) (l0 d hd))
  have m3 : ∀ {F G : ℕ → ℕ → ℕ → ℝ}, (∀ i < 9, ∀ j < 9, ∀ k < 9, F i j k ≤ G i j k) → av3 l I F ≤ av3 l I G := fun h =>
    m1 0 (by omega) _ _ fun i hi => m1 1 (by omega) _ _ fun j hj => m1 2 (by omega) _ _ (h i hi j hj)
  have xs : ∀ d i, cX n d (i + 1) = cX n d i + cH n d := fun d i => by simp only [cX]; push_cast; /-> d i : ℕ  ⊢ cLO n d + cH n d * (↑i + 1) = cLO n d + cH n d * ↑i + cH n d -/ ring
  unfold cLeaf at H
  replace H := pos_ite H
  try dsimp only at H
  constructor
  --> ⊢ ∑ q ∈ range nQ, cWU q * orbit q x ≤ cTH
  · have h := m3 fun i hi j hj k hk => (H i hi j hj k hk).1
    --> h : (av3 l I fun i j k => ∑ k_1 ∈ range (cLen n), cWU (cIx n k_1) * cUp n (cIx n k_1) 0 i * cUp n (cIx n k_1) 1 j * cUp n (cIx n k_1) 2 k + (∑ q ∈ range nQ, cWU q * cMx n q - ∑ k ∈ range (cLen n), cWU (cIx n k) * cMx n (cIx n k))) ≤ av3 l I fun i j k => cTH
    rw [av3_add, av3_const, av3_sum] at h
    --> h : (∑ a ∈ range (cLen n), av3 l I fun i j k => cWU (cIx n a) * cUp n (cIx n a) 0 i * cUp n (cIx n a) 1 j * cUp n (cIx n a) 2 k) + … ≤ cTH
    have a := sub (fun q => cWU q * (cMx n q - orbit q x)) fun q => mul_nonneg (cWU_nn q) (sub_nonneg.2
      (prod_le_prod (fun _ _ => (g1_pos _ _ _).le) fun d hd => add_le_add (gMx_le (cA_nn q) (hx d (mem_range.1 hd)) _) (gMx_le (cA_nn q) (hx d (mem_range.1 hd)) _)))
    --> a : ∑ k ∈ range (cLen n), cWU (cIx n k) * (cMx n (cIx n k) - orbit (cIx n k) x) ≤ ∑ q ∈ range nQ, cWU q * (cMx n q - orbit q x)
    have b : ∀ q, cWU q * orbit q x ≤ av3 l I fun i j k => cWU q * cUp n q 0 i * cUp n q 1 j * cUp n q 2 k := fun q => by
      --> q : ℕ  ⊢ cWU q * orbit q x ≤ av3 l I fun i j k => cWU q * cUp n q 0 i * cUp n q 1 j * cUp n q 2 k
      rw [av3_prod l I _ (cUp n q)]
      --> ⊢ cWU q * orbit q x ≤ cWU q * ∏ d ∈ range 3, av (l d) (I d) (cUp n q d)
      refine mul_le_mul_of_nonneg_left (prod_le_prod (fun _ _ => (g1_pos _ _ _).le) fun d hd => ?_) (cWU_nn q)
      --> d : ℕ;  hd : d ∈ range 3  ⊢ g1 q d (x d) ≤ av (l d) (I d) (cUp n q d)
      rw [mem_range] at hd
      --> hd : d < 3
      have k := fun c => gUp_le (cA_nn q) (l0 d hd) (l1 d hd) c (cH n d) (cX n d (I d))
      --> k : ∀ (c : ℝ), rexp (-cA q * (cX n d (I d) + l d * cH n d - c) ^ 2) ≤ (1 - l d) * gUp (cA q) c (cH n d) (cX n d (I d)) + l d * gUp (cA q) c (cH n d) (cX n d (I d) + cH n d)
      simp only [av, cUp, xs, g1, e d hd]; /-> ⊢ rexp (-cA q * (cX n d (I d) + l d * cH n d - CQ q d) ^ 2) + rexp (-cA q * (cX n d (I d) + l d * cH n d - cM q d) ^ 2) ≤ (1 - l d) * (gUp (cA q) (CQ q d) (cH n d) (cX n d (I d)) + gUp (cA q) (cM q d) (cH n d) (cX n d (I d))) + l d * (gUp (cA q) (CQ q d) (cH n d) (cX n d (I d) + cH n d) + gUp (cA q) (cM q d) (cH n d) (cX n d (I d) + cH n d)) -/ linarith [k (CQ q d), k (cM q d)]
    have c := sum_le_sum (s := range (cLen n)) fun k _ => b (cIx n k)
    --> c : ∑ i ∈ range (cLen n), cWU (cIx n i) * orbit (cIx n i) x ≤ ∑ i ∈ range (cLen n), av3 l I fun i_1 j k => cWU (cIx n i) * cUp n (cIx n i) 0 i_1 * cUp n (cIx n i) 1 j * cUp n (cIx n i) 2 k
    simp only [mul_sub, sum_sub_distrib] at a
    --> a : ∑ x ∈ range (cLen n), cWU (cIx n x) * cMx n (cIx n x) - ∑ x_1 ∈ range (cLen n), cWU (cIx n x_1) * orbit (cIx n x_1) x ≤ ∑ x ∈ range nQ, cWU x * cMx n x - ∑ x_1 ∈ range nQ, cWU x_1 * orbit x_1 x
    linarith
  --> ⊢ vreg x ≤ ∑ q ∈ range nQ, cWL q * orbit q x + cEP
  · have h := m3 fun i hi j hj k hk => (H i hi j hj k hk).2.2
    --> h : (av3 l I fun i j k => ∑ a ∈ range 6, ZT a / √(cRd n a 0 i + cRd n a 1 j + cRd n a 2 k + 59604644775390625e-24)) ≤ av3 l I fun i j k => ∑ k_1 ∈ range (cLen n), cWL (cIx n k_1) * cDn n (cIx n k_1) 0 i * cDn n (cIx n k_1) 1 j * cDn n (cIx n k_1) 2 k + cEP
    rw [av3_add, av3_sum, av3_sum] at h
    --> h : (∑ a ∈ range 6, av3 l I fun i j k => …) ≤ (∑ a ∈ range (cLen n), av3 l I fun i j k => cWL (cIx n a) * cDn n (cIx n a) 0 i * cDn n (cIx n a) 1 j * cDn n (cIx n a) 2 k) + cEP
    refine le_trans (sum_le_sum fun a ha => ?_) (h.trans (add_le_add (le_trans (sum_le_sum fun k _ => ?_)
      (sub (fun q => cWL q * orbit q x) fun q => mul_nonneg (cWL_nn q) (orbit_pos _ _).le)) le_rfl))
    --> a : ℕ;  ha : a ∈ range 6
    --> ⊢ ZT a / √(∑ d ∈ range 3, (x d - NX a d) ^ 2 + 59604644775390625e-24) ≤ av3 l I fun i j k => ZT a / √(cRd n a 0 i + cRd n a 1 j + cRd n a 2 k + 59604644775390625e-24)
    · generalize hs : ∑ d ∈ range 3, (x d - NX a d) ^ 2 + 0.000000059604644775390625 = s
      --> s : ℝ;  hs : ∑ d ∈ range 3, (x d - NX a d) ^ 2 + 59604644775390625e-24 = s
      --> ⊢ ZT a / √s ≤ av3 l I fun i j k => ZT a / √(cRd n a 0 i + cRd n a 1 j + cRd n a 2 k + 59604644775390625e-24)
      have s0 : 0 < s := by rw [← hs]; /-> ⊢ 0 < ∑ d ∈ range 3, (x d - NX a d) ^ 2 + 59604644775390625e-24 -/ positivity
      have z := ZT_pos a
      --> z : 0 < ZT a
      refine le_trans ?_ (m3 fun i hi j hj k hk => tangent z s0 ((H i hi j hj k hk).2.1 a (mem_range.1 ha)))
      --> ⊢ ZT a / √s ≤ av3 l I fun i j k => ZT a / √s + ZT a / (2 * s * √s) * (s - …)
      have p : 0 ≤ ZT a / (2 * s * √s) * ∑ d ∈ range 3, ((x d - NX a d) ^ 2 - av (l d) (I d) (cRd n a d)) :=
        mul_nonneg (by positivity) (sum_nonneg fun d hd => by
          --> d : ℕ;  hd : d ∈ range 3  ⊢ 0 ≤ (x d - NX a d) ^ 2 - av (l d) (I d) (cRd n a d)
          simp only [av, cRd, xs, e d (mem_range.1 hd)]; /-> ⊢ 0 ≤ (cX n d (I d) + l d * cH n d - NX a d) ^ 2 - ((1 - l d) * ((cX n d (I d) - NX a d) ^ 2 - cH n d ^ 2 / 4) + l d * ((cX n d (I d) + cH n d - NX a d) ^ 2 - cH n d ^ 2 / 4)) -/ linarith [sq_nonneg (cH n d * (l d - 1 / 2))])
      generalize ZT a / (2 * s * √s) = B at p ⊢
      --> B : ℝ;  p : 0 ≤ B * ∑ d ∈ range 3, ((x d - NX a d) ^ 2 - av (l d) (I d) (cRd n a d))
      --> ⊢ ZT a / √s ≤ av3 l I fun i j k => ZT a / √s + B * …
      generalize ZT a / √s = A
      --> A : ℝ
      --> ⊢ A ≤ av3 l I fun i j k => A + B * (s - (cRd n a 0 i + cRd n a 1 j + cRd n a 2 k + 59604644775390625e-24))
      simp only [← hs, av3, av, sum_range_succ, sum_range_zero] at p ⊢
      --> p : 0 ≤ B * (0 + ((x 0 - NX a 0) ^ 2 - ((1 - l 0) * cRd n a 0 (I 0) + l 0 * cRd n a 0 (I 0 + 1))) + ((x 1 - NX a 1) ^ 2 - ((1 - l 1) * cRd n a 1 (I 1) + l 1 * cRd n a 1 (I 1 + 1))) + ((x 2 - NX a 2) ^ 2 - ((1 - l 2) * cRd n a 2 (I 2) + l 2 * cRd n a 2 (I 2 + 1))))
      --> ⊢ (long)
      linarith
    --> k : ℕ;  x✝ : k ∈ range (cLen n)
    --> ⊢ (av3 l I fun i j k_1 => cWL (cIx n k) * cDn n (cIx n k) 0 i * cDn n (cIx n k) 1 j * cDn n (cIx n k) 2 k_1) ≤ cWL (cIx n k) * orbit (cIx n k) x
    · generalize cIx n k = q
      --> q : ℕ  ⊢ (av3 l I fun i j k => cWL q * cDn n q 0 i * cDn n q 1 j * cDn n q 2 k) ≤ cWL q * orbit q x
      rw [av3_prod l I _ (cDn n q)]
      --> ⊢ cWL q * ∏ d ∈ range 3, av (l d) (I d) (cDn n q d) ≤ cWL q * orbit q x
      refine mul_le_mul_of_nonneg_left (prod_le_prod (fun d hd => ?_) fun d hd => ?_) (cWL_nn q) <;> rw [mem_range] at hd
      --> d : ℕ;  hd : d < 3  ⊢ 0 ≤ av (l d) (I d) (cDn n q d)
      · have := l0 d hd; have := sub_nonneg.2 (l1 d hd)
        --> this✝ : 0 ≤ l d;  this : 0 ≤ 1 - l d
        simp only [av, cDn, gLo]; positivity
      --> d : ℕ;  hd : d < 3  ⊢ av (l d) (I d) (cDn n q d) ≤ g1 q d (x d)
      · have k := fun c => gLo_le (cA_nn q) (l0 d hd) (l1 d hd) (hp d hd) c (cX n d (I d))
        --> x✝ : k✝ ∈ range (cLen n)
        --> k : ∀ (c : ℝ), (1 - l d) * gLo (cA q) c (cH n d) (cX n d (I d)) + l d * gLo (cA q) c (cH n d) (cX n d (I d) + cH n d) ≤ rexp (-cA q * (cX n d (I d) + l d * cH n d - c) ^ 2)
        simp only [av, cDn, xs, g1, e d hd]; /-> ⊢ (1 - l d) * (gLo (cA q) (CQ q d) (cH n d) (cX n d (I d)) + gLo (cA q) (cM q d) (cH n d) (cX n d (I d))) + l d * (gLo (cA q) (CQ q d) (cH n d) (cX n d (I d) + cH n d) + gLo (cA q) (cM q d) (cH n d) (cX n d (I d) + cH n d)) ≤ rexp (-cA q * (cX n d (I d) + l d * cH n d - CQ q d) ^ 2) + rexp (-cA q * (cX n d (I d) + l d * cH n d - cM q d) ^ 2) -/ linarith [k (CQ q d), k (cM q d)]

theorem tree_good (h : BCloud.Facts) (x : ℕ → ℝ) (k : ℕ) : ∀ n < nN, nN ≤ n + k → (∀ d < 3, cLO n d ≤ x d ∧ x d ≤ cHI n d) → Good x := by
  induction k with
  --> ⊢ ∀ n < nN, nN ≤ n + 0 → (∀ d < 3, cLO n d ≤ x d ∧ x d ≤ cHI n d) → Good x
  | zero => intro n a b; /-> n : ℕ;  a : n < nN;  b : nN ≤ n + 0 -/ omega
  | succ k ih =>
    --> ih : ∀ n < nN, nN ≤ n + k → (∀ d < 3, cLO n d ≤ x d ∧ x d ≤ cHI n d) → Good x
    --> ⊢ ∀ n < nN, nN ≤ n + (k + 1) → (∀ d < 3, cLO n d ≤ x d ∧ x d ≤ cHI n d) → Good x
    intro n hn hk hx
    --> n : ℕ;  hn : n < nN;  hk : nN ≤ n + (k + 1);  hx : ∀ d < 3, cLO n d ≤ x d ∧ x d ≤ cHI n d
    by_cases c : cCH n = 0
    --> c : cCH n = 0
    · obtain ⟨a, b, e⟩ := (h.1 n hn).resolve_left (not_not.2 c)
      --> a : ∀ d < 3, 0 < cH n d;  b : ∀ k < cLen n, cIx n k < cIx n (k + 1);  e : 0 < cLeaf n
      exact leaf_good a b e x hx
    --> c : ¬cCH n = 0
    · obtain ⟨a, b, e, f⟩ := (h.2.1 n hn).resolve_left c
      --> a : n < cCH n;  b : cCH n + 1 < nN;  e : cLO (cCH n + 1) (cAX n) ≤ cHI (cCH n) (cAX n)
      --> f : ∀ d < 3, cLO (cCH n) d ≤ cLO n d ∧ cHI n d ≤ cHI (cCH n + 1) d ∧ (d = cAX n ∨ cHI n d ≤ cHI (cCH n) d ∧ cLO (cCH n + 1) d ≤ cLO n d)
      rcases le_total (x (cAX n)) (cHI (cCH n) (cAX n)) with l | l
      --> l : x (cAX n) ≤ cHI (cCH n) (cAX n)
      · refine ih (cCH n) (by omega) (by omega) fun d hd => ?_
        --> d : ℕ;  hd : d < 3  ⊢ cLO (cCH n) d ≤ x d ∧ x d ≤ cHI (cCH n) d
        obtain ⟨u, v⟩ := hx d hd
        --> u : cLO n d ≤ x d;  v : x d ≤ cHI n d
        obtain ⟨f1, f2, rfl | ⟨f3, f4⟩⟩ := f d hd <;> constructor <;> linarith
      --> l : cHI (cCH n) (cAX n) ≤ x (cAX n)
      · refine ih (cCH n + 1) (by omega) (by omega) fun d hd => ?_
        --> d : ℕ;  hd : d < 3  ⊢ cLO (cCH n + 1) d ≤ x d ∧ x d ≤ cHI (cCH n + 1) d
        obtain ⟨u, v⟩ := hx d hd
        --> u : cLO n d ≤ x d;  v : x d ≤ cHI n d
        obtain ⟨f1, f2, rfl | ⟨f3, f4⟩⟩ := f d hd <;> constructor <;> linarith

theorem ZT_sum (h : BCloud.Facts) : ∑ a ∈ range 6, ZT a ≤ 21 := h.2.2.2.2.2.1.1

theorem all_good (h : BCloud.Facts) (x : ℕ → ℝ) : Good x := by
  have ⟨_, _, ⟨r0, r⟩, c, f, ⟨z1, z2⟩, _⟩ := h
  --> left✝¹ : ∀ n < nN, cCH n ≠ 0 ∨ (∀ d < 3, 0 < cH n d) ∧ (∀ k < cLen n, cIx n k < cIx n (k + 1)) ∧ 0 < cLeaf n
  --> left✝ : ∀ n < nN, cCH n = 0 ∨ n < cCH n ∧ cCH n + 1 < nN ∧ cLO (cCH n + 1) (cAX n) ≤ cHI (cCH n) (cAX n) ∧ ∀ d < 3, cLO (cCH n) d ≤ cLO n d ∧ cHI n d ≤ cHI (cCH n + 1) d ∧ (d = cAX n ∨ cHI n d ≤ cHI (cCH n) d ∧ cLO (cCH n + 1) d ≤ cLO n d)
  --> r0 : 0 < nN;  r : ∀ d < 3, (cLO 0 d ≤ if d < 2 then 0 else -128) ∧ 128 ≤ cHI 0 d
  --> c : ∀ q < nQ, ∀ d < 3, |CQ q d| ≤ 28;  f : ∑ q ∈ range nQ, cWU q * (8 * rexp (-cA q * 10000)) ≤ cTH
  --> z1 : ∑ a ∈ range 6, ZT a ≤ 21;  z2 : 0.25 ≤ cEP;  right✝ : True
  by_cases! b : ∀ d < 3, |x d| ≤ 128
  --> b : ∀ d < 3, |x d| ≤ 128
  · have g := tree_good h (fun d => if d < 2 then |x d| else x d) nN 0 r0 (by omega) fun d hd => by
      --> d : ℕ;  hd : d < 3
      --> ⊢ (cLO 0 d ≤ if d < 2 then |x d| else x d) ∧ (if d < 2 then |x d| else x d) ≤ cHI 0 d
      obtain ⟨u, v⟩ := r d hd
      --> u : cLO 0 d ≤ if d < 2 then 0 else -128;  v : 128 ≤ cHI 0 d
      have := b d hd; have := abs_nonneg (x d); have := le_abs_self (x d); have := neg_abs_le (x d)
      --> this✝² : |x d| ≤ 128;  this✝¹ : 0 ≤ |x d|;  this✝ : x d ≤ |x d|;  this : -|x d| ≤ x d
      split_ifs at u ⊢ <;> constructor <;> linarith
    --> g : Good fun d => if d < 2 then |x d| else x d
    have o : ∀ q, orbit q (fun d => if d < 2 then |x d| else x d) = orbit q x := fun q => prod_congr rfl fun d _ => by
      --> q d : ℕ;  x✝ : d ∈ range 3  ⊢ g1 q d ((fun d => if d < 2 then |x d| else x d) d) = g1 q d (x d)
      simp only [g1, cM]; split_ifs
      --> h✝ : d < 2
      --> ⊢ rexp (-cA q * (|x d| - CQ q d) ^ 2) + rexp (-cA q * (|x d| - -CQ q d) ^ 2) = rexp (-cA q * (x d - CQ q d) ^ 2) + rexp (-cA q * (x d - -CQ q d) ^ 2)
      · rcases abs_choice (x d) with e | e <;> rw [e]
        --> e : |x d| = -x d  ⊢ rexp (-cA q * (-x d - CQ q d) ^ 2) + rexp (-cA q * (-x d - -CQ q d) ^ 2) = …
        rw [add_comm]; /-> ⊢ rexp (-cA q * (-x d - -CQ q d) ^ 2) + rexp (-cA q * (-x d - CQ q d) ^ 2) = … -/ congr 2 <;> ring
      --> h✝ : ¬d < 2
      --> ⊢ rexp (-cA q * (x d - CQ q d) ^ 2) + rexp (-cA q * (x d - CQ q d) ^ 2) = rexp (-cA q * (x d - CQ q d) ^ 2) + rexp (-cA q * (x d - CQ q d) ^ 2)
      · rfl
    have v : vreg (fun d => if d < 2 then |x d| else x d) = vreg x := by
      have z : ZT 3 = ZT 4 := by norm_num [ZT, NZ, TT]
      simp [vreg, sum_range_succ, NX, z]
      rcases abs_choice (x 1) with e | e <;> rw [e]
      --> e : |x 1| = -x 1  ⊢ (long)
      rw [add_right_comm]; congr 1
      · congr 3; /-> ⊢ x 0 ^ 2 + (-x 1 - 1.903) ^ 2 + (x 2 + 4.623) ^ 2 + 59604644775390625e-24 = x 0 ^ 2 + (x 1 + 1.903) ^ 2 + (x 2 + 4.623) ^ 2 + 59604644775390625e-24 -/ ring
      --> ⊢ ZT 4 / √(x 0 ^ 2 + (-x 1 + 1.903) ^ 2 + (x 2 + 4.623) ^ 2 + 59604644775390625e-24) = ZT 4 / √(x 0 ^ 2 + (x 1 - 1.903) ^ 2 + (x 2 + 4.623) ^ 2 + 59604644775390625e-24)
      · congr 2; /-> ⊢ … + 59604644775390625e-24 = … + 59604644775390625e-24 -/ ring
    simpa only [Good, o, v] using g
  --> b : ∃ d < 3, 128 < |x d|
  · obtain ⟨d, hd, b⟩ := b
    --> d : ℕ;  hd : d < 3;  b : 128 < |x d|
    have far : ∀ c : ℝ, |c| ≤ 28 → 10000 ≤ (x d - c) ^ 2 := fun c hc => by
      --> c : ℝ;  hc : |c| ≤ 28  ⊢ 10000 ≤ (x d - c) ^ 2
      have := abs_sub_abs_le_abs_sub (x d) c
      --> this : |x d| - |c| ≤ |x d - c|
      rw [← sq_abs]; /-> ⊢ 10000 ≤ |x d - c| ^ 2 -/ nlinarith
    constructor
    --> ⊢ ∑ q ∈ range nQ, cWU q * orbit q x ≤ cTH
    · refine le_trans (sum_le_sum fun q hq => mul_le_mul_of_nonneg_left ?_ (cWU_nn q)) f
      --> q : ℕ;  hq : q ∈ range nQ  ⊢ orbit q x ≤ 8 * rexp (-cA q * 10000)
      have a := cA_nn q
      --> a : 0 ≤ cA q
      have k : ∀ c : ℝ, |c| ≤ 28 → exp (-cA q * (x d - c) ^ 2) ≤ exp (-cA q * 10000) := fun c hc => exp_le_exp.2 (by nlinarith [far c hc])
      have k1 : ∀ t : ℝ, exp (-cA q * t ^ 2) ≤ 1 := fun t => exp_le_one_iff.2 (by nlinarith [sq_nonneg t])
      have c1 := c q (mem_range.1 hq) d hd
      --> c1 : |CQ q d| ≤ 28
      refine (prod_le_prod (g := fun e => 2 * if e = d then exp (-cA q * 10000) else 1) (fun _ _ => (g1_pos _ _ _).le) fun e _ => ?_).trans ?_
      --> e : ℕ;  x✝ : e ∈ range 3  ⊢ g1 q e (x e) ≤ 2 * if e = d then rexp (-cA q * 10000) else 1
      · simp only [g1, two_mul]; split_ifs with he
        --> he : e = d
        --> ⊢ rexp (-cA q * (x e - CQ q e) ^ 2) + rexp (-cA q * (x e - cM q e) ^ 2) ≤ rexp (-cA q * 10000) + rexp (-cA q * 10000)
        · subst he; /-> hd : e < 3;  b : 128 < |x e|;  far : ∀ (c : ℝ), |c| ≤ 28 → 10000 ≤ (x e - c) ^ 2;  k : ∀ (c : ℝ), |c| ≤ 28 → rexp (-cA q * (x e - c) ^ 2) ≤ rexp (-cA q * 10000);  c1 : |CQ q e| ≤ 28 -/ exact add_le_add (k _ c1) (k _ (by unfold cM; /-> ⊢ |if e < 2 then -CQ q e else CQ q e| ≤ 28 -/ split_ifs <;> simpa using c1))
        --> he : ¬e = d  ⊢ rexp (-cA q * (x e - CQ q e) ^ 2) + rexp (-cA q * (x e - cM q e) ^ 2) ≤ 1 + 1
        · exact add_le_add (k1 _) (k1 _)
      --> ⊢ (∏ i ∈ range 3, 2 * if i = d then rexp (-cA q * 10000) else 1) ≤ 8 * rexp (-cA q * 10000)
      · rw [prod_mul_distrib, prod_ite_eq', if_pos (mem_range.2 hd)]; /-> ⊢ (∏ x ∈ range 3, 2) * rexp (-cA q * 10000) ≤ 8 * rexp (-cA q * 10000) -/ norm_num
    --> ⊢ vreg x ≤ ∑ q ∈ range nQ, cWL q * orbit q x + cEP
    · have p := sum_nonneg (s := range nQ) fun q _ => mul_nonneg (cWL_nn q) (orbit_pos q x).le
      --> p : 0 ≤ ∑ i ∈ range nQ, cWL i * orbit i x
      have : vreg x ≤ ∑ a ∈ range 6, ZT a / 100 := sum_le_sum fun a _ => div_le_div_of_nonneg_left (ZT_pos a).le (by norm_num) (le_sqrt_of_sq_le (by
        --> a : ℕ;  x✝ : a ∈ range 6  ⊢ 100 ^ 2 ≤ ∑ d ∈ range 3, (x d - NX a d) ^ 2 + 59604644775390625e-24
        have := far (NX a d) (by unfold NX; /-> ⊢ |if d = 0 then 0 else if d = 1 then if a = 3 then -1.903 else if a = 4 then 1.903 else 0 else if a = 0 then -3.365 else if a = 1 then 0.131 else if a = 2 then 2.955 else if a = 5 then 4.863 else -4.623| ≤ 28 -/ split_ifs <;> norm_num [abs_le])
        --> this : 10000 ≤ (x d - NX a d) ^ 2
        have := single_le_sum (f := fun d => (x d - NX a d) ^ 2) (fun _ _ => sq_nonneg _) (mem_range.2 hd)
        --> this : (x d - NX a d) ^ 2 ≤ ∑ x_1 ∈ range 3, (x x_1 - NX a x_1) ^ 2
        linarith))
      rw [← sum_div] at this; /-> this : vreg x ≤ (∑ i ∈ range 6, ZT i) / 100 -/ linarith

end BB
end
end

-- Module BRes
def BRes.Facts : Prop :=
  (((Numerics.«nQ») = ((Numerics.«nK») + (12 : ℕ))) ∧ ((0 : ℝ) < (Numerics.«TH2»))) ∧
  (∀ «q» : ℕ, «q» < (Numerics.«nK») → (((Numerics.«cWL» «q») ≤ ((Numerics.«cWU» «q») * (Numerics.«cA» «q»))) ∧ (∀ «s» : ℕ, «s» < (4 : ℕ) → (((Numerics.«la» ((Numerics.«oK») + (((4 : ℕ) * … (the rest restates the numerics in Lean)
section
noncomputable section
namespace BB
open QM Finset Real MeasureTheory
open Numerics (ndL nsL noL gCL LC oK nK TH2 cE0 cE cEE cV ctl ctK cD cPos cWU cWL cA cM CQ la LB vol PC oP ZT NX cTH cEP nQ)

def rk (k : ℕ) : OS := lob k + lin ndL (LC k) orbL

theorem cE_eq (k a) : cE k a = bC (lob k) (orbL a) := by rw [orbL, linR]; /-> ⊢ cE k a = ∑ i ∈ range nsL, gCL a i * (bC (lob k)) (lobL i) -/ simp only [cE, cE0, mC_eq, lobL]
theorem cEE_eq (b a) : cEE b a = bC (orbL b) (orbL a) := by rw [orbL, linL]; /-> ⊢ cEE b a = ∑ i ∈ range nsL, gCL b i * (bC (lobL i)) (orbL a) -/ simp only [cEE, cE_eq, lobL]
theorem ctl_eq (k l) : ctl k l = bC (rk k) (rk l) := by
  rw [rk, rk, shift_eq bC bC_comm]; /-> ⊢ ctl k l = (bC (lob k)) (lob l) + ∑ a ∈ range ndL, (LC k a * ((bC (lob l)) (orbL a) + (∑ b ∈ range ndL, LC l b * (bC (orbL b)) (orbL a)) / 2) + LC l a * ((bC (lob k)) (orbL a) + (∑ b ∈ range ndL, LC k b * (bC (orbL b)) (orbL a)) / 2)) -/ simp only [ctl, cV, cE_eq, cEE_eq, mC_eq]

theorem rk_perp {e : OS} (h : ∀ a < ndL, bS (orbL a) e = 0) (k) : bS (rk k) e = bS (lob k) e := by
  rw [rk, map_add, LinearMap.add_apply, linL, sum_eq_zero fun a ha => by rw [h a (mem_range.1 ha), mul_zero], add_zero]

theorem bessel_T {n : ℕ} {r : ℕ → OS} {D : ℕ → ℝ} (h : ∀ z, bC (lin n z r) (lin n z r) ≤ ∑ k ∈ range n, D k * z k ^ 2) (e : OS) :
    ∑ k ∈ range n, bS (r k) e ^ 2 / D k ≤ bT e e := by
  have a := h fun k => bS (r k) e / D k
  --> a : (bC (lin n (fun k => (bS (r k)) e / D k) r)) (lin n (fun k => (bS (r k)) e / D k) r) ≤ ∑ k ∈ range n, D k * ((bS (r k)) e / D k) ^ 2
  have b := poisson (lin n (fun k => bS (r k) e / D k) r) e
  --> b : 2 * (bS (lin n (fun k => (bS (r k)) e / D k) r)) e ≤ (bT e) e + (bC (lin n (fun k => (bS (r k)) e / D k) r)) (lin n (fun k => (bS (r k)) e / D k) r)
  rw [linL bS] at b
  --> b : 2 * ∑ i ∈ range n, (bS (r i)) e / D i * (bS (r i)) e ≤ …
  have e1 : ∀ y d : ℝ, d * (y / d) ^ 2 = y ^ 2 / d := fun y d => by by_cases h : d = 0; simp [h]; /-> y d : ℝ;  h : ¬d = 0  ⊢ d * (y / d) ^ 2 = y ^ 2 / d -/ field_simp
  have e2 : ∀ y d : ℝ, y / d * y = y ^ 2 / d := fun y d => by ring
  simp only [e1] at a; simp only [e2] at b
  --> a : … ≤ ∑ x ∈ range n, (bS (r x)) e ^ 2 / D x;  b : 2 * ∑ x ∈ range n, (bS (r x)) e ^ 2 / D x ≤ …
  linarith

theorem lob_pt (i) (x : ℕ → ℝ) : (lob i).f (pt x) = ∏ d ∈ range 3, exp (-la i * (x d - LB i d) ^ 2) := by
  simp only [lob_f, gs, pt_dist, mul_sum, exp_sum]

theorem lob_pos (i x) : 0 < (lob i).f x := by rw [lob_f]; /-> ⊢ 0 < gs (la i) (pt (LB i)) x -/ exact exp_pos _

theorem cloud_pt (g : BCloud.Facts) (h : BRes.Facts) (x : ℕ → ℝ) :
    ∑ k ∈ range (4 * nK), 2 * cWU (k / 4) * (lob (oK + k)).f (pt x) ≤ cTH ∧
    vreg x ≤ ∑ k ∈ range (4 * nK), 2 * cWU (k / 4) * la (oK + k) * (lob (oK + k)).f (pt x) + phi (pt x) + cEP := by
  obtain ⟨⟨hn, -⟩, h1, h2, -⟩ := h
  --> hn : nQ = nK + 12
  --> h1 : ∀ q < nK, cWL q ≤ cWU q * cA q ∧ ∀ s < 4, la (oK + (4 * q + s)) = cA q ∧ ∀ d < 3, LB (oK + (4 * q + s)) d = cPos q s d
  --> h2 : ∀ t < 12, 8 * cWL (nK + t) ≤ PC t ∧ cA (nK + t) = la (oP + t) ∧ ∀ d < 3, CQ (nK + t) d = LB (oP + t) d ∧ cM (nK + t) d = LB (oP + t) d
  obtain ⟨a, b⟩ := all_good g x
  --> a : ∑ q ∈ range nQ, cWU q * orbit q x ≤ cTH;  b : vreg x ≤ ∑ q ∈ range nQ, cWL q * orbit q x + cEP
  rw [hn, sum_range_add] at a b
  --> a : ∑ x_1 ∈ range nK, cWU x_1 * orbit x_1 x + ∑ x_1 ∈ range 12, cWU (nK + x_1) * orbit (nK + x_1) x ≤ cTH
  --> b : vreg x ≤ ∑ x_1 ∈ range nK, cWL x_1 * orbit x_1 x + ∑ x_1 ∈ range 12, cWL (nK + x_1) * orbit (nK + x_1) x + cEP
  have o1 : ∀ q < nK, orbit q x = ∑ s ∈ range 4, 2 * (lob (oK + (4 * q + s))).f (pt x) := fun q hq => by
    --> q : ℕ;  hq : q < nK  ⊢ orbit q x = ∑ s ∈ range 4, 2 * (lob (oK + (4 * q + s))).f (pt x)
    have : ∀ s ∈ range 4, 2 * (lob (oK + (4 * q + s))).f (pt x) = 2 * ∏ d ∈ range 3, exp (-cA q * (x d - cPos q s d) ^ 2) := fun s hs => by
      --> s : ℕ;  hs : s ∈ range 4
      --> ⊢ 2 * (lob (oK + (4 * q + s))).f (pt x) = 2 * ∏ d ∈ range 3, rexp (-cA q * (x d - cPos q s d) ^ 2)
      obtain ⟨u, w⟩ := (h1 q hq).2 s (mem_range.1 hs)
      --> u : la (oK + (4 * q + s)) = cA q;  w : ∀ d < 3, LB (oK + (4 * q + s)) d = cPos q s d
      rw [lob_pt, u]; congr 1; /-> ⊢ ∏ d ∈ range 3, rexp (-cA q * (x d - LB (oK + (4 * q + s)) d) ^ 2) = … -/ exact prod_congr rfl fun d hd => by rw [w d (mem_range.1 hd)]
    rw [sum_congr rfl this]
    --> ⊢ orbit q x = ∑ x_1 ∈ range 4, 2 * ∏ d ∈ range 3, rexp (-cA q * (x d - cPos q x_1 d) ^ 2)
    simp [orbit, g1, sum_range_succ, prod_range_succ, cPos, cM]; ring
  have dv : ∀ q, ∀ s ∈ range 4, (4 * q + s) / 4 = q := fun q s hs => by have := mem_range.1 hs; /-> q s : ℕ;  hs : s ∈ range 4;  this : s < 4  ⊢ (4 * q + s) / 4 = q -/ omega
  constructor
  --> ⊢ ∑ k ∈ range (4 * nK), 2 * cWU (k / 4) * (lob (oK + k)).f (pt x) ≤ cTH
  · refine le_trans (le_add_of_le_of_nonneg (le_of_eq ?_) (sum_nonneg fun t _ => mul_nonneg (cWU_nn _) (orbit_pos _ _).le)) a
    --> ⊢ ∑ k ∈ range (4 * nK), 2 * cWU (k / 4) * (lob (oK + k)).f (pt x) = ∑ x_1 ∈ range nK, cWU x_1 * orbit x_1 x
    rw [sum_blk]; refine sum_congr rfl fun q hq => ?_
    --> q : ℕ;  hq : q ∈ range nK
    --> ⊢ ∑ s ∈ range 4, 2 * cWU ((4 * q + s) / 4) * (lob (oK + (4 * q + s))).f (pt x) = cWU q * orbit q x
    rw [o1 q (mem_range.1 hq), mul_sum]; /-> ⊢ … = ∑ i ∈ range 4, cWU q * (2 * (lob (oK + (4 * q + i))).f (pt x)) -/ exact sum_congr rfl fun s hs => by rw [dv q s hs]; /-> s : ℕ;  hs : s ∈ range 4  ⊢ 2 * cWU q * (lob (oK + (4 * q + s))).f (pt x) = cWU q * (2 * (lob (oK + (4 * q + s))).f (pt x)) -/ ring
  --> ⊢ vreg x ≤ ∑ k ∈ range (4 * nK), 2 * cWU (k / 4) * la (oK + k) * (lob (oK + k)).f (pt x) + phi (pt x) + cEP
  · refine b.trans (add_le_add (add_le_add ?_ ?_) le_rfl)
    --> ⊢ ∑ x_1 ∈ range nK, cWL x_1 * orbit x_1 x ≤ …
    · rw [sum_blk]; refine sum_le_sum fun q hq => ?_
      --> q : ℕ;  hq : q ∈ range nK
      --> ⊢ cWL q * orbit q x ≤ ∑ s ∈ range 4, 2 * cWU ((4 * q + s) / 4) * la (oK + (4 * q + s)) * (lob (oK + (4 * q + s))).f (pt x)
      obtain ⟨u, w⟩ := h1 q (mem_range.1 hq)
      --> u : cWL q ≤ cWU q * cA q
      --> w : ∀ s < 4, la (oK + (4 * q + s)) = cA q ∧ ∀ d < 3, LB (oK + (4 * q + s)) d = cPos q s d
      rw [o1 q (mem_range.1 hq), mul_sum]; refine sum_le_sum fun s hs => ?_
      --> s : ℕ;  hs : s ∈ range 4  ⊢ cWL q * (2 * (lob (oK + (4 * q + s))).f (pt x)) ≤ …
      rw [dv q s hs, (w s (mem_range.1 hs)).1]
      --> ⊢ cWL q * (2 * (lob (oK + (4 * q + s))).f (pt x)) ≤ 2 * cWU q * cA q * (lob (oK + (4 * q + s))).f (pt x)
      nlinarith [lob_pos (oK + (4 * q + s)) (pt x)]
    --> ⊢ ∑ x_1 ∈ range 12, cWL (nK + x_1) * orbit (nK + x_1) x ≤ phi (pt x)
    · refine sum_le_sum fun t ht => ?_
      --> t : ℕ;  ht : t ∈ range 12  ⊢ cWL (nK + t) * orbit (nK + t) x ≤ PC t * (lob (oP + t)).f (pt x)
      obtain ⟨u, w, z⟩ := h2 t (mem_range.1 ht)
      --> u : 8 * cWL (nK + t) ≤ PC t;  w : cA (nK + t) = la (oP + t)
      --> z : ∀ d < 3, CQ (nK + t) d = LB (oP + t) d ∧ cM (nK + t) d = LB (oP + t) d
      have : orbit (nK + t) x = ∏ d ∈ range 3, 2 * exp (-la (oP + t) * (x d - LB (oP + t) d) ^ 2) :=
        prod_congr rfl fun d hd => by rw [g1, w, (z d (mem_range.1 hd)).1, (z d (mem_range.1 hd)).2]; /-> d : ℕ;  hd : d ∈ range 3  ⊢ rexp (-la (oP + t) * (x d - LB (oP + t) d) ^ 2) + rexp (-la (oP + t) * (x d - LB (oP + t) d) ^ 2) = 2 * rexp (-la (oP + t) * (x d - LB (oP + t) d) ^ 2) -/ ring
      rw [this, prod_mul_distrib, ← lob_pt, prod_const, card_range]
      --> ⊢ cWL (nK + t) * (2 ^ 3 * (lob (oP + t)).f (pt x)) ≤ PC t * (lob (oP + t)).f (pt x)
      nlinarith [lob_pos (oP + t) (pt x)]

theorem inv_reg {r c : ℝ} (hr : 0 < r) (hc : 0 < c) : r⁻¹ ≤ 1 / √(r ^ 2 + c ^ 2) + c / 3 * (1 / r ^ 2) := by
  have s0 : 0 < √(r ^ 2 + c ^ 2) := by positivity
  have : (r - c / 3) / r ^ 2 ≤ 1 / √(r ^ 2 + c ^ 2) := by
    rw [div_le_div_iff₀ (by positivity) s0]
    --> ⊢ (r - c / 3) * √(r ^ 2 + c ^ 2) ≤ 1 * r ^ 2
    rcases le_total (r - c / 3) 0 with h | h
    --> h : r - c / 3 ≤ 0
    · nlinarith
    --> h : 0 ≤ r - c / 3
    · refine le_of_sq_le_sq ?_ (by positivity)
      --> ⊢ ((r - c / 3) * √(r ^ 2 + c ^ 2)) ^ 2 ≤ (1 * r ^ 2) ^ 2
      rw [mul_pow, sq_sqrt (by positivity)]
      --> ⊢ (r - c / 3) ^ 2 * (r ^ 2 + c ^ 2) ≤ (1 * r ^ 2) ^ 2
      have : 0 ≤ c * (6 * (r - c / 3) * (r - 2 * c / 3) ^ 2 + 2 / 3 * (r - c / 3) * c ^ 2 + c ^ 3 / 9) := by positivity
      nlinarith
  have e : (r - c / 3) / r ^ 2 = r⁻¹ - c / 3 * (1 / r ^ 2) := by field_simp
  linarith

theorem cloud_le (g : BCloud.Facts) (h : BRes.Facts) {e : OS} (pe : ∀ a < ndL, bS (orbL a) e = 0) :
    ∑ a ∈ range 6, ZT a * bW (kV a) e e ≤ bW phi e e + cEP * bS e e + (cTH + TH2 + 0.0137) * bT e e := by
  have w1 := w_sum (fun k => (lob (oK + k)).weight) (4 * nK) fun k => 2 * cWU (k / 4) * la (oK + k)
  --> w1 : Weight fun x => ∑ a ∈ range (4 * nK), 2 * cWU (a / 4) * la (oK + a) * (lob (oK + a)).f x
  have w2 := w_sum (fun a => w_sq (pt (NX a))) 6 fun a => ZT a / 12288
  --> w2 : Weight fun x => ∑ a ∈ range 6, ZT a / 12288 * (1 / ‖x - pt (NX a)‖ ^ 2)
  have w3 := w_add (w_add w1 w_phi) (w_const cEP)
  --> w3 : Weight fun x => ∑ a ∈ range (4 * nK), 2 * cWU (a / 4) * la (oK + a) * (lob (oK + a)).f x + phi x + cEP
  have A := bW_mono (w_sum w_kV 6 ZT) (w_add w3 w2) (by
    --> ⊢ ∀ᵐ (x : Space), ∑ a ∈ range 6, ZT a * kV a x ≤ ∑ a ∈ range (4 * nK), 2 * cWU (a / 4) * la (oK + a) * (lob (oK + a)).f x + phi x + cEP + ∑ a ∈ range 6, ZT a / 12288 * (1 / ‖x - pt (NX a)‖ ^ 2)
    filter_upwards [ae_all_iff.2 fun a : ℕ => ae_ne' (pt (NX a))] with y hy
    --> y : Space;  hy : ∀ (i : ℕ), y ≠ pt (NX i)
    --> ⊢ ∑ a ∈ range 6, ZT a * kV a y ≤ ∑ a ∈ range (4 * nK), 2 * cWU (a / 4) * la (oK + a) * (lob (oK + a)).f y + phi y + cEP + ∑ a ∈ range 6, ZT a / 12288 * (1 / ‖y - pt (NX a)‖ ^ 2)
    obtain ⟨x, rfl⟩ := pt_surj y
    --> x : ℕ → ℝ;  hy : ∀ (i : ℕ), pt x ≠ pt (NX i)
    --> ⊢ ∑ a ∈ range 6, ZT a * kV a (pt x) ≤ ∑ a ∈ range (4 * nK), 2 * cWU (a / 4) * la (oK + a) * (lob (oK + a)).f (pt x) + phi (pt x) + cEP + ∑ a ∈ range 6, ZT a / 12288 * (1 / ‖pt x - pt (NX a)‖ ^ 2)
    refine le_trans ?_ (add_le_add (cloud_pt g h x).2 le_rfl)
    --> ⊢ ∑ a ∈ range 6, ZT a * kV a (pt x) ≤ vreg x + ∑ a ∈ range 6, ZT a / 12288 * (1 / ‖pt x - pt (NX a)‖ ^ 2)
    rw [vreg, ← sum_add_distrib]; refine sum_le_sum fun a _ => ?_
    --> a : ℕ;  x✝ : a ∈ range 6
    --> ⊢ ZT a * kV a (pt x) ≤ ZT a / √(∑ d ∈ range 3, (x d - NX a d) ^ 2 + 59604644775390625e-24) + …
    have := mul_le_mul_of_nonneg_left (inv_reg (norm_sub_pos_iff.2 (hy a)) (c := 1 / 4096) (by norm_num)) (ZT_pos a).le
    --> this : ZT a * ‖pt x - pt (NX a)‖⁻¹ ≤ ZT a * (1 / √(‖pt x - pt (NX a)‖ ^ 2 + (1 / 4096) ^ 2) + 1 / 4096 / 3 * (1 / ‖pt x - pt (NX a)‖ ^ 2))
    rw [← pt_dist, show (0.000000059604644775390625 : ℝ) = (1 / 4096) ^ 2 by norm_num]
    --> ⊢ ZT a * kV a (pt x) ≤ ZT a / √(‖pt x - pt (NX a)‖ ^ 2 + (1 / 4096) ^ 2) + …
    refine this.trans (le_of_eq ?_); ring) e
  --> A : ((bW fun x => ∑ a ∈ range 6, ZT a * kV a x) e) e ≤ ((bW fun x => ∑ a ∈ range (4 * nK), 2 * cWU (a / 4) * la (oK + a) * (lob (oK + a)).f x + phi x + cEP + ∑ a ∈ range 6, ZT a / 12288 * (1 / ‖x - pt (NX a)‖ ^ 2)) e) e
  rw [bW_add w3 w2, bW_add (w_add w1 w_phi) (w_const cEP), bW_add w1 w_phi, bW_sum w_kV, bW_const,
    bW_sum fun k => (lob (oK + k)).weight, bW_sum fun a => w_sq (pt (NX a))] at A
  --> A : ∑ a ∈ range 6, ZT a * ((bW (kV a)) e) e ≤ ∑ a ∈ range (4 * nK), 2 * cWU (a / 4) * la (oK + a) * ((bW (lob (oK + a)).f) e) e + ((bW phi) e) e + cEP * (bS e) e + ∑ a ∈ range 6, ZT a / 12288 * ((bW fun x => 1 / ‖x - pt (NX a)‖ ^ 2) e) e
  have T0 := bT_nonneg e
  --> T0 : 0 ≤ (bT e) e
  have B : ∑ a ∈ range 6, ZT a / 12288 * bW (fun x => 1 / ‖x - pt (NX a)‖ ^ 2) e e ≤ 0.0137 * bT e e := by
    refine (sum_le_sum fun a _ => mul_le_mul_of_nonneg_left (hardy_os _ e) (by have := ZT_pos a; positivity)).trans ?_
    --> ⊢ ∑ i ∈ range 6, ZT i / 12288 * (8 * (bT e) e) ≤ 137e-4 * (bT e) e
    rw [← sum_mul, ← sum_div]; /-> ⊢ (∑ i ∈ range 6, ZT i) / 12288 * (8 * (bT e) e) ≤ 137e-4 * (bT e) e -/ nlinarith [ZT_sum g]
  have ig : ∀ k, Integrable fun x => (lob (oK + k)).f x * gradSq e.f x := fun k => by
    --> k : ℕ  ⊢ Integrable (fun x => (lob (oK + k)).f x * gradSq e.f x) volume
    apply Rapid.integrable; /-> ⊢ Rapid fun x => (lob (oK + k)).f x * gradSq e.f x -/ fun_prop
  have ig0 : Integrable fun x => gradSq e.f x := by apply Rapid.integrable; /-> ⊢ Rapid fun x => gradSq e.f x -/ fun_prop
  have C : ∑ k ∈ range (4 * nK), 2 * cWU (k / 4) * ∫ x, (lob (oK + k)).f x * gradSq e.f x ≤ cTH * ∫ x, gradSq e.f x := by
    simp only [← integral_const_mul]
    --> ⊢ ∑ x ∈ range (4 * nK), ∫ (a : Space), 2 * cWU (x / 4) * ((lob (oK + x)).f a * gradSq e.f a) ≤ ∫ (a : Space), cTH * gradSq e.f a
    rw [← integral_finset_sum _ fun k _ => (ig k).const_mul _]
    --> ⊢ ∫ (a : Space), ∑ i ∈ range (4 * nK), 2 * cWU (i / 4) * ((lob (oK + i)).f a * gradSq e.f a) ∂volume ≤ ∫ (a : Space), cTH * gradSq e.f a
    refine integral_mono (integrable_finset_sum _ fun k _ => (ig k).const_mul _) (ig0.const_mul _) fun y => ?_
    --> y : Space
    --> ⊢ ∑ i ∈ range (4 * nK), 2 * cWU (i / 4) * ((lob (oK + i)).f y * gradSq e.f y) ≤ cTH * gradSq e.f y
    obtain ⟨x, rfl⟩ := pt_surj y
    --> x : ℕ → ℝ
    --> ⊢ ∑ i ∈ range (4 * nK), 2 * cWU (i / 4) * ((lob (oK + i)).f (pt x) * gradSq e.f (pt x)) ≤ cTH * gradSq e.f (pt x)
    simp only [← mul_assoc, ← sum_mul]
    --> ⊢ (∑ i ∈ range (4 * nK), 2 * cWU (i / 4) * (lob (oK + i)).f (pt x)) * gradSq e.f (pt x) ≤ cTH * gradSq e.f (pt x)
    exact mul_le_mul_of_nonneg_right (cloud_pt g h x).1 (by unfold gradSq; /-> ⊢ 0 ≤ ∑ k, pd (unit k) e.f (pt x) ^ 2 -/ positivity)
  have D := bessel_T (n := 4 * nK) (r := fun k => rk (oK + k)) (D := cD) (fun z => by
    --> z : ℕ → ℝ
    --> ⊢ (bC (lin (4 * nK) z fun k => rk (oK + k))) (lin (4 * nK) z fun k => rk (oK + k)) ≤ ∑ k ∈ range (4 * nK), cD k * z k ^ 2
    refine le_trans (le_of_eq ?_) (psd_diag h.2.2.2.1 z)
    --> ⊢ … = qf (4 * nK) (fun i j => if j ≤ i then ctK i j else ctK j i) z
    rw [← qf_lin]
    --> ⊢ qf (4 * nK) (fun i j => (bC (rk (oK + i))) (rk (oK + j))) z = …
    exact qf_congr fun i _ j _ => (sym_tab (A := ctK) (F := fun i j => bC (rk (oK + i)) (rk (oK + j))) (fun _ _ => bC_comm _ _)
      (fun i j l => by rw [ctK, if_pos l, ctl_eq]) i j).symm) e
  --> D : ∑ k ∈ range (4 * nK), (bS (rk (oK + k))) e ^ 2 / cD k ≤ (bT e) e
  have t2 := h.1.2
  --> t2 : 0 < TH2
  have E : ∑ k ∈ range (4 * nK), 2 * cWU (k / 4) * la (oK + k) * bW (lob (oK + k)).f e e ≤
      1 / 2 * (∑ k ∈ range (4 * nK), 2 * cWU (k / 4) * ∫ x, (lob (oK + k)).f x * gradSq e.f x) +
      TH2 * ∑ k ∈ range (4 * nK), bS (rk (oK + k)) e ^ 2 / cD k := by
    rw [mul_sum, mul_sum, ← sum_add_distrib]; refine sum_le_sum fun k _ => ?_
    --> k : ℕ;  x✝ : k ∈ range (4 * nK)
    --> ⊢ … ≤ 1 / 2 * (2 * cWU (k / 4) * …) + TH2 * ((bS (rk (oK + k))) e ^ 2 / cD k)
    have := mul_le_mul_of_nonneg_left (poincare_os (oK + k) e) (cWU_nn (k / 4))
    --> this : cWU (k / 4) * (la (oK + k) * ((bW (lob (oK + k)).f) e) e) ≤ cWU (k / 4) * ((∫ (x : Space), (lob (oK + k)).f x * gradSq e.f x) / 2 + la (oK + k) / vol (la (oK + k)) * (bS (lob (oK + k))) e ^ 2)
    rw [rk_perp pe, cD, div_div_eq_mul_div, mul_div_cancel₀ _ t2.ne']
    --> ⊢ … ≤ … + (bS (lob (oK + k))) e ^ 2 * (2 * cWU (k / 4) * (la (oK + k) / vol (la (oK + k))))
    linarith
  rw [show (∫ x, gradSq e.f x) = 2 * bT e e by rw [bT_self]; ring] at C
  --> C : … ≤ cTH * (2 * (bT e) e)
  have := mul_le_mul_of_nonneg_left D t2.le
  --> this : TH2 * ∑ k ∈ range (4 * nK), (bS (rk (oK + k))) e ^ 2 / cD k ≤ TH2 * (bT e) e
  linarith

end BB
end
end

-- Module BLab
def BLab.Facts : Prop :=
  (((0 : ℝ) < (Numerics.«KAP»)) ∧ (((0 : ℝ) ≤ (Numerics.«C5»)) ∧ (((Numerics.«cEP») ≤ (0.6875 : ℝ)) ∧ (((((((Numerics.«KAP») + (((114.75 : ℝ) / (Numerics.«KAP»)) * (Numerics.«C5»))) + (Numerics.«cTH»)) + (0.0137 : ℝ)) + (Numerics.«TH2»)) + (Numerics.«TH3»)) ≤ (1 : ℝ))))) ∧
  (∀ «k» : ℕ, «k» < (Numerics.«nG») → (((0 : ℝ) < (Numerics.«DG» «k»)) ∧ ((∑ «c» ∈ Finset.range (3 : ℕ), (((Numerics.«GA» «c» «k») * (Numerics.«DG» «k»)) ^ (2 : ℕ))) ≤ (Numerics.«C5»)))) ∧
  (Numerics.psd (Numerics.«nG») fun «i» «j» : ℕ => ((if («i» = «j») then (Numerics.«DG» «i») else (0 : ℝ)) - (Numerics.«ctG» «i» «j»))) ∧
  True
section
noncomputable section
namespace BB
open QM Finset
open Numerics (ndL nsL noL gCL oG nG GA DG C5 KAP gP0 gP ctH ctG gz1 HH1 HH2)

def chi (k : ℕ) : OS := lob (oG + k)
def rG (k : ℕ) : OS := rk (oG + k)
def piG (k : ℕ) : OS := lin ndL (gP k) orbL
def sG (k : ℕ) : OS := chi k + piG k
def vr (c : ℕ) : OS →ₗ[ℝ] OS := ∑ k ∈ range nG, GA c k • (bS (sG k)).smulRight (rG k)

theorem vr_eq (c f) : vr c f = lin nG (fun k => GA c k * bS (sG k) f) rG := by
  simp only [vr, lin, LinearMap.sum_apply, LinearMap.smul_apply, LinearMap.smulRight_apply, smul_smul]

theorem gP_eq (k a) : gP k a = bS (chi k) (uu a) := by rw [uu, linR]; /-> ⊢ gP k a = ∑ i ∈ range Numerics.nM, Numerics.mUc a i * (bS (chi k)) (lobL i) -/ simp only [gP, gP0, mS_eq, chi, lobL]

theorem ctG_eq (k l) : ctG k l = bC (rG k) (rG l) :=
  sym_tab (A := ctH) (F := fun k l => bC (rG k) (rG l)) (fun _ _ => bC_comm _ _) (fun i j h => by simp only [ctH, if_pos h, ctl_eq, rG]) k l

theorem rG_er (o : BTrL.Facts) (h : BOne.Facts) (k f) : bS (rG k) (er f) = bS (chi k) f - bS (piG k) f := by
  rw [rG, rk_perp (er_perp o h f), er, map_sub, linR, piG, linL]; /-> ⊢ (bS (lob (oG + k))) f - ∑ i ∈ range ndL, xs f i * (bS (lob (oG + k))) (uu i) = (bS (chi k)) f - ∑ i ∈ range ndL, gP k i * (bS (orbL i)) f -/ simp only [gP_eq, xs, chi, mul_comm]

theorem lab_le (o : BTrL.Facts) (h : BOne.Facts) (g : BCloud.Facts) (r : BRes.Facts) (l : BLab.Facts) (f : OS) :
    qf ndL HH2 (xs f) + KAP * bT (er f) (er f) + 76.5 / KAP * ∑ c ∈ range 3, bC (vr c f) (vr c f) ≤ hT f + 0.75 * bS f f := by
  obtain ⟨⟨k0, c0, ep, bud⟩, dg, ps, -⟩ := l
  --> k0 : 0 < KAP;  c0 : 0 ≤ C5;  ep : Numerics.cEP ≤ 0.6875
  --> bud : KAP + 114.75 / KAP * C5 + Numerics.cTH + 137e-4 + Numerics.TH2 + Numerics.TH3 ≤ 1
  --> dg : ∀ k < nG, 0 < DG k ∧ ∑ c ∈ range 3, (GA c k * DG k) ^ 2 ≤ C5
  --> ps : Numerics.psd nG fun i j => (if i = j then DG i else 0) - ctG i j
  have D : ∀ z, bC (lin nG z rG) (lin nG z rG) ≤ ∑ k ∈ range nG, DG k * z k ^ 2 := fun z => by
    --> z : ℕ → ℝ  ⊢ (bC (lin nG z rG)) (lin nG z rG) ≤ ∑ k ∈ range nG, DG k * z k ^ 2
    rw [← qf_lin]; simp only [← ctG_eq]; /-> ⊢ qf nG (fun i j => ctG i j) z ≤ ∑ k ∈ range nG, DG k * z k ^ 2 -/ exact psd_diag ps z
  let A := fun c => lin nG (fun k => GA c k * bS (rG k) (er f)) rG
  let B := fun c => lin ndL (xs f) fun a => lin nG (fun k => GA c k * gP k a) rG
  have e1 : ∀ c, vr c f = A c + (2 : ℝ) • B c := fun c => by
    --> c : ℕ  ⊢ (vr c) f = A c + 2 • B c
    simp only [A, B]
    --> ⊢ (vr c) f = lin nG (fun k => GA c k * (bS (rG k)) (er f)) rG + 2 • lin ndL (xs f) fun a => lin nG (fun k => GA c k * gP k a) rG
    rw [vr_eq, ← lin_lin, ← lin_mul, ← lin_add]; congr 1; funext k
    --> k : ℕ
    --> ⊢ GA c k * (bS (sG k)) f = GA c k * (bS (rG k)) (er f) + 2 * ∑ a ∈ range ndL, xs f a * (GA c k * gP k a)
    rw [rG_er o h, sG, map_add, LinearMap.add_apply]
    --> ⊢ GA c k * ((bS (chi k)) f + (bS (piG k)) f) = GA c k * ((bS (chi k)) f - (bS (piG k)) f) + …
    have : ∑ a ∈ range ndL, xs f a * (GA c k * gP k a) = GA c k * bS (piG k) f := by
      rw [piG, linL, mul_sum]; /-> ⊢ ∑ a ∈ range ndL, xs f a * (GA c k * gP k a) = ∑ i ∈ range ndL, GA c k * (gP k i * (bS (orbL i)) f) -/ exact sum_congr rfl fun a _ => by rw [xs]; /-> a : ℕ;  x✝ : a ∈ range ndL  ⊢ (bS (orbL a)) f * (GA c k * gP k a) = GA c k * (gP k a * (bS (orbL a)) f) -/ ring
    rw [this]; /-> ⊢ … = … + 2 * (GA c k * (bS (piG k)) f) -/ ring
  have e2 : ∑ c ∈ range 3, bC (vr c f) (vr c f) ≤ 1.5 * ∑ c ∈ range 3, bC (A c) (A c) + 12 * ∑ c ∈ range 3, bC (B c) (B c) := by
    rw [mul_sum, mul_sum, ← sum_add_distrib]; refine sum_le_sum fun c _ => ?_
    --> c : ℕ;  x✝ : c ∈ range 3
    --> ⊢ (bC ((vr c) f)) ((vr c) f) ≤ 1.5 * (bC (A c)) (A c) + 12 * (bC (B c)) (B c)
    have := bC_nonneg (A c - (4 : ℝ) • B c)
    --> this : 0 ≤ (bC (A c - 4 • B c)) (A c - 4 • B c)
    simp only [e1, map_add, map_sub, map_smul, LinearMap.add_apply, LinearMap.sub_apply, LinearMap.smul_apply, smul_eq_mul] at this ⊢
    --> this : 0 ≤ (bC (A c)) (A c) - 4 * (bC (B c)) (A c) - 4 * ((bC (A c)) (B c) - 4 * (bC (B c)) (B c))
    --> ⊢ (bC (A c)) (A c) + 2 * (bC (B c)) (A c) + 2 * ((bC (A c)) (B c) + 2 * (bC (B c)) (B c)) ≤ …
    linarith only [this]
  have e3 : ∑ c ∈ range 3, bC (A c) (A c) ≤ C5 * bT (er f) (er f) := by
    refine (sum_le_sum fun c _ => D _).trans (le_trans ?_ (mul_le_mul_of_nonneg_left (bessel_T D (er f)) c0))
    --> ⊢ ∑ i ∈ range 3, ∑ k ∈ range nG, DG k * (GA i k * (bS (rG k)) (er f)) ^ 2 ≤ C5 * ∑ k ∈ range nG, (bS (rG k)) (er f) ^ 2 / DG k
    rw [sum_comm, mul_sum]; refine sum_le_sum fun k hk => ?_
    --> k : ℕ;  hk : k ∈ range nG
    --> ⊢ ∑ x ∈ range 3, DG k * (GA x k * (bS (rG k)) (er f)) ^ 2 ≤ C5 * ((bS (rG k)) (er f) ^ 2 / DG k)
    obtain ⟨p, q⟩ := dg k (mem_range.1 hk)
    --> p : 0 < DG k;  q : ∑ c ∈ range 3, (GA c k * DG k) ^ 2 ≤ C5
    refine le_trans (le_of_eq ?_) (mul_le_mul_of_nonneg_right q (by positivity))
    --> ⊢ … = (∑ c ∈ range 3, (GA c k * DG k) ^ 2) * ((bS (rG k)) (er f) ^ 2 / DG k)
    rw [sum_mul]; /-> ⊢ … = ∑ i ∈ range 3, (GA i k * DG k) ^ 2 * ((bS (rG k)) (er f) ^ 2 / DG k) -/ exact sum_congr rfl fun c _ => by field_simp
  have e4 : qf ndL HH2 (xs f) = qf ndL HH1 (xs f) - 918 / KAP * ∑ c ∈ range 3, bC (B c) (B c) := by
    unfold HH2; rw [qf_sub, qf_mul, qf_sum]; congr 2; refine sum_congr rfl fun c _ => ?_
    --> c : ℕ;  x✝ : c ∈ range 3
    --> ⊢ qf ndL (fun a b => ∑ l ∈ range nG, gP l b * gz1 l c a) (xs f) = (bC (B c)) (B c)
    simp only [B]; rw [← qf_lin]; refine qf_congr fun a _ b _ => ?_
    --> a : ℕ;  x✝¹ : a < ndL;  b : ℕ;  x✝ : b < ndL
    --> ⊢ ∑ l ∈ range nG, gP l b * gz1 l c a = (bC (lin nG (fun k => GA c k * gP k a) rG)) (lin nG (fun k => GA c k * gP k b) rG)
    rw [linR]; simp only [linL, gz1, skip0, ctG_eq, mul_assoc]; /-> ⊢ ∑ x ∈ range nG, gP x b * (GA c x * ∑ x_1 ∈ range nG, GA c x_1 * (gP x_1 a * (bC (rG x_1)) (rG x))) = ∑ x ∈ range nG, GA c x * (gP x b * ∑ x_1 ∈ range nG, GA c x_1 * (gP x_1 a * (bC (rG x_1)) (rG x))) -/ exact sum_congr rfl fun _ _ => by ring
  have s0 : 0 ≤ bS (er f) (er f) := by rw [bS_eq]; /-> ⊢ 0 ≤ ∫ (x : Space), (er f).f x * (er f).f x -/ exact MeasureTheory.integral_nonneg fun x => mul_self_nonneg _
  have ki := (inv_pos.2 k0).le
  --> ki : 0 ≤ KAP⁻¹
  have b := mul_le_mul_of_nonneg_right bud (bT_nonneg (er f))
  --> b : (KAP + 114.75 / KAP * C5 + Numerics.cTH + 137e-4 + Numerics.TH2 + Numerics.TH3) * (bT (er f)) (er f) ≤ 1 * (bT (er f)) (er f)
  rw [e4]; simp only [div_eq_mul_inv _ KAP] at b ⊢
  --> b : (KAP + 114.75 * KAP⁻¹ * C5 + Numerics.cTH + 137e-4 + Numerics.TH2 + Numerics.TH3) * (bT (er f)) (er f) ≤ 1 * (bT (er f)) (er f)
  --> ⊢ qf ndL HH1 (xs f) - 918 * KAP⁻¹ * ∑ c ∈ range 3, (bC (B c)) (B c) + KAP * (bT (er f)) (er f) + 76.5 * KAP⁻¹ * … ≤ hT f + 0.75 * (bS f) f
  linarith only [b, one_le o h f, cloud_le g r (er_perp o h f), mul_le_mul_of_nonneg_right ep s0, mul_le_mul_of_nonneg_right e2 ki, mul_le_mul_of_nonneg_right e3 ki]

end BB
end
end

-- Module BTwo
def BTwo.Facts : Prop :=
  (((3 : ℕ) ≤ (Numerics.«nR»)) ∧ ((3 : ℕ) ≤ (Numerics.«ndL»))) ∧
  (Numerics.psd (Numerics.«nR») fun «i» «j» : ℕ => ((if («i» = «j») then (Numerics.«DD» «i») else (0 : ℝ)) - (Numerics.«oO» «i» «j»))) ∧
  True
section
noncomputable section
namespace BB
open QM Finset
open Numerics (ndL nsL noL gCL oG nG GA KAP gP0 gP ctG tri pa pb pix hw nR DD oM gPX gPE oB0 oB1 oB by0 om0 om gV gWH gW gW1 gM3 oR oV oVt oO gGp oE oF oW)

def PhiP (p : ℕ) : RS := (0.5 : ℝ) • (tn (orbL (pa p)) (orbL (pb p)) + tn (orbL (pb p)) (orbL (pa p)))
def g3 (c : ℕ) : RS := lin nG (GA c) fun k => tn (chi k) (chi k)
def gR (t : ℕ) : RS := lin (tri ndL) (oR t) PhiP

theorem oM_eq (p q) : oM p q = rW kerL (PhiP p) (PhiP q) := by
  simp only [oM, eriL_eq, PhiP, map_add, map_smul, LinearMap.add_apply, LinearMap.smul_apply, smul_eq_mul]; ring

def gB (c : ℕ) : BF OS := tn.compr₂ (rW kerL (g3 c))
theorem gB_eq (c f g) : gB c f g = rW kerL (g3 c) (tn f g) := rfl
theorem gB_comm (c f g) : gB c f g = gB c g f := by
  simp only [gB_eq, g3, linL]; refine sum_congr rfl fun k _ => congrArg _ ?_
  --> k : ℕ;  x✝ : k ∈ range nG
  --> ⊢ ((rW kerL) ((tn (chi k)) (chi k))) ((tn f) g) = ((rW kerL) ((tn (chi k)) (chi k))) ((tn g) f)
  rw [← bE_eq, ← bE_eq, bE_swap meanL.w kerL_symm]

theorem oB0_eq (p c) : oB0 p c = gB c (lobL (pa p)) (lobL (pb p)) := by
  simp only [oB0, skip0, gB_eq, g3, linL, chi, lobL, lob_two meanL, gP0, gPE, gPX]

theorem oB_eq (p c) : oB p c = rW kerL (g3 c) (PhiP p) := by
  have : oB p c = gB c (orbL (pa p)) (orbL (pb p)) := by
    rw [orbL, orbL, linR]; /-> ⊢ oB p c = ∑ i ∈ range nsL, gCL (pb p) i * ((gB c) (lin nsL (gCL (pa p)) lobL)) (lobL i) -/ simp only [linL, oB, oB1, oB0_eq, pix_eq (fun i j => gB c (lobL i) (lobL j)) fun _ _ => gB_comm _ _ _]
  simp only [PhiP, map_add, map_smul, ← gB_eq, smul_eq_mul]; rw [this, gB_comm c (orbL (pb p))]; /-> ⊢ ((gB c) (orbL (pa p))) (orbL (pb p)) = 0.5 * (((gB c) (orbL (pa p))) (orbL (pb p)) + ((gB c) (orbL (pa p))) (orbL (pb p))) -/ ring

theorem om0_eq (a : ℝ) : om a 0 = om0 a := by
  have : Numerics.ferf a 0 = 2 * √(a / Real.pi) * by0 0 := by
    simp only [Numerics.ferf, mul_zero, by0]; /-> ⊢ (if 0 < 123e-11 then 2 * √(a / Real.pi) * Numerics.boys 0 0 else Numerics.erf √0 / √0) = 2 * √(a / Real.pi) * Numerics.boys 0 0 -/ rw [if_pos (by norm_num)]
  simp only [om, om0, this, zero_add, mul_zero, Real.exp_zero, one_mul]

theorem gW_eq (o : BTrL.Facts) (k l) : gW k l = rW kerL (tn (chi k) (chi k)) (tn (chi l) (chi l)) + 0.5 / KAP * (bC (rG k) (rG l) * bS (sG k) (sG l)) := by
  refine sym_tab (A := gWH) (F := fun k l => rW kerL (tn (chi k) (chi k)) (tn (chi l) (chi l)) + 0.5 / KAP * (bC (rG k) (rG l) * bS (sG k) (sG l)))
    (fun i j => by rw [rW_comm, bC_comm, bS_comm]) (fun i j h => ?_) k l
  --> i j : ℕ;  h : j ≤ i
  --> ⊢ gWH i j = ((rW kerL) ((tn (chi i)) (chi i))) ((tn (chi j)) (chi j)) + 0.5 / KAP * ((bC (rG i)) (rG j) * (bS (sG i)) (sG j))
  have v : ∀ k, ∀ a ∈ range ndL, gV k a = bS (chi k) (orbL a) + (∑ b ∈ range ndL, gP k b * bS (orbL b) (orbL a)) / 2 := fun k a ha => by
    --> a : ℕ;  ha : a ∈ range ndL
    --> ⊢ gV k a = (bS (chi k)) (orbL a) + (∑ b ∈ range ndL, gP k b * (bS (orbL b)) (orbL a)) / 2
    rw [← linL, bS_comm (lin _ _ _), ONS.coef (onL o) (mem_range.1 ha), orbL, linR]; /-> ⊢ gV k a = ∑ i ∈ range nsL, gCL a i * (bS (chi k)) (lobL i) + gP k a / 2 -/ simp only [gV, gP0, mS_eq, chi, lobL]
  have s : bS (sG i) (sG j) = Numerics.mS (oG + i) (oG + j) + ∑ a ∈ range ndL, (gP i a * gV j a + gP j a * gV i a) := by
    rw [sG, sG, piG, piG, shift_eq bS bS_comm, mS_eq]; congr 1; /-> ⊢ ∑ a ∈ range ndL, (gP i a * ((bS (chi j)) (orbL a) + (∑ b ∈ range ndL, gP j b * (bS (orbL b)) (orbL a)) / 2) + gP j a * ((bS (chi i)) (orbL a) + (∑ b ∈ range ndL, gP i b * (bS (orbL b)) (orbL a)) / 2)) = … -/ exact sum_congr rfl fun a ha => by rw [v _ a ha, v _ a ha]
  have q : ∀ x : ℝ, 0 < x → x * x / (x + x) = x / 2 := fun x _ => by field_simp; /-> x : ℝ;  x✝ : 0 < x  ⊢ 2 = 1 + 1 -/ ring
  simp only [gWH, if_pos h, s, chi, lob_two meanL, ctG_eq, sub_self, zero_pow two_ne_zero, sum_const_zero, om0_eq, q _ (pe_pos _ _)]

theorem bes2 {n : ℕ} {e : ℕ → OS} (he : ONS n e) (N : ℕ) (z : ℕ → ℝ) (s r : ℕ → OS) :
    ∑ j ∈ range n, bC (lin N (fun k => z k * bS (s k) (e j)) r) (lin N (fun k => z k * bS (s k) (e j)) r) ≤
      qf N (fun k l => bC (r k) (r l) * bS (s k) (s l)) z := by
  have := schur N (fun k l => z k * bC (r k) (r l) * z l) (fun x => by
      --> x : ℕ → ℝ  ⊢ 0 ≤ qf N (fun k l => z k * (bC (r k)) (r l) * z l) x
      refine (bC_nonneg (lin N (fun k => x k * z k) r)).trans_eq ?_
      --> ⊢ (bC (lin N (fun k => x k * z k) r)) (lin N (fun k => x k * z k) r) = …
      rw [← qf_lin]; exact sum_congr rfl fun _ _ => sum_congr rfl fun _ _ => by ring) fun k => s k - lin n (fun j => bS (s k) (e j)) e
  have e1 : ∀ f g, bS (f - lin n (fun j => bS f (e j)) e) (g - lin n (fun j => bS g (e j)) e) = bS f g - ∑ j ∈ range n, bS g (e j) * bS f (e j) := fun f g => by
    --> f g : OS
    --> ⊢ (bS (f - lin n (fun j => (bS f) (e j)) e)) (g - lin n (fun j => (bS g) (e j)) e) = (bS f) g - ∑ j ∈ range n, (bS g) (e j) * (bS f) (e j)
    rw [map_sub bS, LinearMap.sub_apply, linL, sum_eq_zero, sub_zero, map_sub, linR]
    --> ⊢ ∀ x ∈ range n, (bS f) (e x) * (bS (e x)) (g - lin n (fun j => (bS g) (e j)) e) = 0
    intro j hj; /-> j : ℕ;  hj : j ∈ range n  ⊢ (bS f) (e j) * (bS (e j)) (g - lin n (fun j => (bS g) (e j)) e) = 0 -/ rw [map_sub, he.coef (mem_range.1 hj), bS_comm g, sub_self, mul_zero]
  simp only [← qf_lin, qf]; rw [sum_comm, ← sub_nonneg, ← sum_sub_distrib]
  --> ⊢ 0 ≤ ∑ x ∈ range N, (∑ x_1 ∈ range N, z x * ((bC (r x)) (r x_1) * (bS (s x)) (s x_1)) * z x_1 - ∑ x_1 ∈ range n, ∑ x_2 ∈ range N, z x * (bS (s x)) (e x_1) * (bC (r x)) (r x_2) * (z x_2 * (bS (s x_2)) (e x_1)))
  refine this.trans_eq (sum_congr rfl fun k _ => ?_)
  --> k : ℕ;  x✝ : k ∈ range N
  --> ⊢ ∑ j ∈ range N, z k * (bC (r k)) (r j) * z j * (bS (s k - lin n (fun j => (bS (s k)) (e j)) e)) (s j - lin n (fun j_1 => (bS (s j)) (e j_1)) e) = ∑ x ∈ range N, z k * ((bC (r k)) (r x) * (bS (s k)) (s x)) * z x - ∑ x ∈ range n, ∑ x_1 ∈ range N, z k * (bS (s k)) (e x) * (bC (r k)) (r x_1) * (z x_1 * (bS (s x_1)) (e x))
  rw [sum_comm, ← sum_sub_distrib]; refine sum_congr rfl fun l _ => ?_
  --> l : ℕ;  x✝ : l ∈ range N
  --> ⊢ z k * (bC (r k)) (r l) * z l * … (s l - lin n (fun j => (bS (s l)) (e j)) e) = z k * ((bC (r k)) (r l) * (bS (s k)) (s l)) * z l - ∑ x ∈ range n, z k * (bS (s k)) (e x) * (bC (r k)) (r l) * (z l * (bS (s l)) (e x))
  rw [e1, mul_sub, mul_sum]; congr 1
  --> ⊢ z k * (bC (r k)) (r l) * z l * (bS (s k)) (s l) = z k * ((bC (r k)) (r l) * (bS (s k)) (s l)) * z l
  · ring
  --> ⊢ ∑ i ∈ range n, z k * (bC (r k)) (r l) * z l * ((bS (s l)) (e i) * (bS (s k)) (e i)) = …
  · exact sum_congr rfl fun _ _ => by ring

theorem cost_le (o : BTrL.Facts) (t : BTwo.Facts) (k0 : 0 < KAP) {n : ℕ} {e : ℕ → OS} (he : ONS n e) (η : ℕ → ℝ) :
    rW kerL (lin 3 η g3 + lin nR η gR) (lin 3 η g3 + lin nR η gR) +
      0.5 / KAP * ∑ j ∈ range n, bC (lin 3 η fun c => vr c (e j)) (lin 3 η fun c => vr c (e j)) ≤ ∑ t ∈ range nR, DD t * η t ^ 2 := by
  obtain ⟨⟨r3, -⟩, ps, -⟩ := t
  --> r3 : 3 ≤ nR;  ps : Numerics.psd nR fun i j => (if i = j then DD i else 0) - oO i j
  refine le_trans ?_ (psd_diag ps η)
  --> ⊢ … ≤ qf nR oO η
  have e1 : qf nR oO η = qf 3 gM3 η + 2 * rW kerL (lin 3 η g3) (lin nR η gR) + rW kerL (lin nR η gR) (lin nR η gR) := by
    unfold oO; rw [qf_add]; congr 1
    --> ⊢ qf nR (fun t u => if t < 3 then (if u < 3 then gM3 t u else 0) + 2 * ∑ p ∈ range (tri ndL), oR u p * oB p t else 0) η = …
    · rw [linL, qf, qf, mul_sum, ← sum_add_distrib, ← sum_pad r3]; refine sum_congr rfl fun t _ => ?_
      --> t : ℕ;  x✝ : t ∈ range nR
      --> ⊢ ∑ j ∈ range nR, (η t * if t < 3 then (if j < 3 then gM3 t j else 0) + 2 * ∑ p ∈ range (tri ndL), oR j p * oB p t else 0) * η j = if t < 3 then ∑ j ∈ range 3, η t * gM3 t j * η j + 2 * (η t * ((rW kerL) (g3 t)) (lin nR η gR)) else 0
      by_cases h : t < 3
      --> h : t < 3
      · simp only [if_pos h]; rw [← sum_pad r3, linR, mul_sum, mul_sum, ← sum_add_distrib]; refine sum_congr rfl fun u _ => ?_
        --> u : ℕ;  x✝ : u ∈ range nR
        --> ⊢ η t * ((if u < 3 then gM3 t u else 0) + 2 * ∑ p ∈ range (tri ndL), oR u p * oB p t) * η u = (if u < 3 then η t * gM3 t u * η u else 0) + 2 * (η t * (η u * ((rW kerL) (g3 t)) (gR u)))
        simp only [gR, linR, oB_eq]; /-> ⊢ η t * ((if u < 3 then gM3 t u else 0) + 2 * ∑ x ∈ range (tri ndL), oR u x * ((rW kerL) (g3 t)) (PhiP x)) * η u = … + 2 * (η t * (η u * ∑ x ∈ range (tri ndL), oR u x * ((rW kerL) (g3 t)) (PhiP x))) -/ split_ifs <;> ring
      --> h : ¬t < 3
      · simp [h]
    --> ⊢ qf nR (fun t u => ∑ p ∈ range (tri ndL), oR t p * oVt u p) η = ((rW kerL) (lin nR η gR)) (lin nR η gR)
    · rw [← qf_lin]; refine qf_congr fun t _ u _ => ?_
      --> t : ℕ;  x✝¹ : t < nR;  u : ℕ;  x✝ : u < nR
      --> ⊢ ∑ p ∈ range (tri ndL), oR t p * oVt u p = ((rW kerL) (gR t)) (gR u)
      rw [gR, linL]; /-> ⊢ ∑ p ∈ range (tri ndL), oR t p * oVt u p = ∑ i ∈ range (tri ndL), oR t i * ((rW kerL) (PhiP i)) (gR u) -/ simp only [gR, linR, oVt, oV, oM_eq]
  have e2 : qf 3 gM3 η = qf nG gW fun k => ∑ c ∈ range 3, η c * GA c k := by
    simp only [qf, gM3, gW1, sum_range_succ, sum_range_zero, zero_add, mul_sum, sum_mul, ← sum_add_distrib]
    exact sum_congr rfl fun _ _ => sum_congr rfl fun _ _ => by ring
  rw [qf_congr fun k _ l _ => gW_eq o k l, qf_add, qf_mul, qf_lin, lin_lin] at e2
  --> e2 : qf 3 gM3 η = ((rW kerL) (lin 3 η fun a => lin nG (GA a) fun k => (tn (chi k)) (chi k))) (lin 3 η fun a => lin nG (GA a) fun k => (tn (chi k)) (chi k)) + 0.5 / KAP * qf nG (fun k l => (bC (rG k)) (rG l) * (bS (sG k)) (sG l)) …
  have e3 : ∀ j, (lin 3 η fun c => vr c (e j)) = lin nG (fun k => (∑ c ∈ range 3, η c * GA c k) * bS (sG k) (e j)) rG := fun j => by
    --> j : ℕ
    --> ⊢ (lin 3 η fun c => (vr c) (e j)) = lin nG (fun k => (∑ c ∈ range 3, η c * GA c k) * (bS (sG k)) (e j)) rG
    simp only [vr_eq, ← lin_lin, sum_mul, mul_assoc]
  have b := mul_le_mul_of_nonneg_left (bes2 he nG (fun k => ∑ c ∈ range 3, η c * GA c k) sG rG) (show 0 ≤ 0.5 / KAP by positivity)
  --> b : 0.5 / KAP * ∑ j ∈ range n, (bC (lin nG (fun k => (∑ c ∈ range 3, η c * GA c k) * (bS (sG k)) (e j)) rG)) (lin nG (fun k => (∑ c ∈ range 3, η c * GA c k) * (bS (sG k)) (e j)) rG) ≤ 0.5 / KAP * qf nG (fun k l => (bC (rG k)) (rG l) * (bS (sG k)) (sG l)) fun k => ∑ c ∈ range 3, η c * GA c k
  change _ = rW kerL (lin 3 η g3) (lin 3 η g3) + _ at e2
  --> e2 : qf 3 gM3 η = ((rW kerL) (lin 3 η g3)) (lin 3 η g3) + …
  simp only [e3, map_add, LinearMap.add_apply, rW_comm kerL (lin nR η gR) (lin 3 η g3)]
  --> ⊢ ((rW kerL) (lin 3 η g3)) (lin 3 η g3) + ((rW kerL) (lin 3 η g3)) (lin nR η gR) + (((rW kerL) (lin 3 η g3)) (lin nR η gR) + ((rW kerL) (lin nR η gR)) (lin nR η gR)) + 0.5 / KAP * ∑ x ∈ range n, (bC (lin nG (fun k => (∑ c ∈ range 3, η c * GA c k) * (bS (sG k)) (e x)) rG)) (lin nG (fun k => (∑ c ∈ range 3, η c * GA c k) * (bS (sG k)) (e x)) rG) ≤ qf nR oO η
  linarith only [b, e1, e2]

def Xm (Ψ : RS) : BF OS := tn.compr₂ (rS.flip Ψ)
theorem Xm_def (Ψ f g) : rS (tn f g) Ψ = Xm Ψ f g := rfl

theorem two_le (BZ : ∀ G F : RS, 2 * rS G F ≤ rW wK F F + rW kerL G G) (o : BTrL.Facts) (h : BOne.Facts) (t : BTwo.Facts) (k0 : 0 < KAP) {n : ℕ} {e : ℕ → OS} (hd : ndL ≤ n) (he : ONS n e)
    (hE : ∀ i < ndL, e i = orbL i) (X : ℕ → ℕ → ℝ) (sx : ∀ i j, X i j = X j i) (φ : ℕ → OS) (hφ : ∀ j, φ j = lin 3 (fun c => X c c) fun c => vr c (e j)) :
    qf (tri ndL) oW (fun p => X (pa p) (pb p)) + 2 * ∑ j ∈ range n, bS (er (lin n (fun i => X i j) e)) (φ j) +
      0.5 / KAP * ∑ j ∈ range n, bC (φ j) (φ j) ≤ rW wK (two n X e) (two n X e) := by
  obtain ⟨r3, d3⟩ := t.1
  --> r3 : 3 ≤ nR;  d3 : 3 ≤ ndL
  have x1 : ∀ f g, Xm (two n X e) f g = ∑ j ∈ range n, bS g (e j) * bS f (lin n (fun i => X i j) e) := fun f g => by
    --> f g : OS  ⊢ ((Xm (two n X e)) f) g = ∑ j ∈ range n, (bS g) (e j) * (bS f) (lin n (fun i => X i j) e)
    rw [← Xm_def, two_eq, sum_comm]; simp only [linR, mul_sum, rS_tn]; /-> ⊢ ∑ x ∈ range n, ∑ x_1 ∈ range n, X x_1 x * ((bS f) (e x_1) * (bS g) (e x)) = ∑ x ∈ range n, ∑ i ∈ range n, (bS g) (e x) * (X i x * (bS f) (e i)) -/ exact sum_congr rfl fun _ _ => sum_congr rfl fun _ _ => by ring
  have x2 : ∀ f g, Xm (two n X e) f g = Xm (two n X e) g f := fun f g => by
    --> f g : OS  ⊢ ((Xm (two n X e)) f) g = ((Xm (two n X e)) g) f
    simp only [← Xm_def, two_eq, rS_tn]; rw [sum_comm]; /-> ⊢ ∑ y ∈ range n, ∑ x ∈ range n, X x y * ((bS f) (e x) * (bS g) (e y)) = ∑ x ∈ range n, ∑ x_1 ∈ range n, X x x_1 * ((bS g) (e x) * (bS f) (e x_1)) -/ exact sum_congr rfl fun _ _ => sum_congr rfl fun _ _ => by rw [sx]; /-> x✝² : x✝³ ∈ range n;  x✝ : x✝¹ ∈ range n  ⊢ X x✝³ x✝¹ * ((bS f) (e x✝¹) * (bS g) (e x✝³)) = X x✝³ x✝¹ * ((bS g) (e x✝³) * (bS f) (e x✝¹)) -/ ring
  generalize two n X e = Ψ at x1 x2 ⊢
  --> Ψ : RS
  --> x1 : ∀ (f g : OS), ((Xm Ψ) f) g = ∑ j ∈ range n, (bS g) (e j) * (bS f) (lin n (fun i => X i j) e)
  --> x2 : ∀ (f g : OS), ((Xm Ψ) f) g = ((Xm Ψ) g) f  ⊢ … ≤ ((rW wK) Ψ) Ψ
  have x3 : ∀ a < ndL, ∀ b < ndL, Xm Ψ (orbL a) (orbL b) = X a b := fun a ha b hb => by
    --> a : ℕ;  ha : a < ndL;  b : ℕ;  hb : b < ndL  ⊢ ((Xm Ψ) (orbL a)) (orbL b) = X a b
    rw [x1, ← hE a ha, ← hE b hb]; simp only [he.coef (ha.trans_le hd), mul_comm (bS _ _)]
    --> ⊢ ∑ x ∈ range n, X a x * (bS (e b)) (e x) = X a b
    rw [← linR, he.coef (hb.trans_le hd)]
  have x4 : ∀ p ∈ range (tri ndL), Xm Ψ (orbL (pa p)) (orbL (pb p)) = X (pa p) (pb p) := fun p hp =>
    x3 _ (pab_lt (mem_range.1 hp)).1 _ (pab_lt (mem_range.1 hp)).2
  have y1 : ∀ t, rS (gR t) Ψ = ∑ p ∈ range (tri ndL), oR t p * X (pa p) (pb p) := fun t => by
    --> t : ℕ  ⊢ (rS (gR t)) Ψ = ∑ p ∈ range (tri ndL), oR t p * X (pa p) (pb p)
    rw [gR, linL]; refine sum_congr rfl fun p hp => ?_
    --> p : ℕ;  hp : p ∈ range (tri ndL)  ⊢ oR t p * (rS (PhiP p)) Ψ = oR t p * X (pa p) (pb p)
    simp only [PhiP, map_add, map_smul, LinearMap.add_apply, LinearMap.smul_apply, smul_eq_mul, Xm_def]
    --> ⊢ oR t p * (0.5 * (((Xm Ψ) (orbL (pa p))) (orbL (pb p)) + ((Xm Ψ) (orbL (pb p))) (orbL (pa p)))) = oR t p * X (pa p) (pb p)
    rw [x2 (orbL (pb p)), x4 p hp]; /-> ⊢ oR t p * (0.5 * (X (pa p) (pb p) + X (pa p) (pb p))) = oR t p * X (pa p) (pb p) -/ ring
  have y2 : ∀ k, Xm Ψ (chi k) (chi k) = ∑ p ∈ range (tri ndL), 2 * hw p * (gP k (pa p) * gP k (pb p)) * X (pa p) (pb p) +
      ∑ j ∈ range n, bS (sG k) (e j) * bS (rG k) (er (lin n (fun i => X i j) e)) := fun k => by
    --> k : ℕ
    --> ⊢ ((Xm Ψ) (chi k)) (chi k) = ∑ p ∈ range (tri ndL), 2 * hw p * (gP k (pa p) * gP k (pb p)) * X (pa p) (pb p) + ∑ j ∈ range n, (bS (sG k)) (e j) * (bS (rG k)) (er (lin n (fun i => X i j) e))
    have : Xm Ψ (chi k) (chi k) = Xm Ψ (piG k) (piG k) + Xm Ψ (chi k - piG k) (sG k) := by
      simp only [sG, map_add, map_sub, LinearMap.sub_apply, x2 (piG k) (chi k)]; /-> ⊢ ((Xm Ψ) (chi k)) (chi k) = ((Xm Ψ) (piG k)) (piG k) + (((Xm Ψ) (chi k)) (chi k) - ((Xm Ψ) (chi k)) (piG k) + (((Xm Ψ) (chi k)) (piG k) - ((Xm Ψ) (piG k)) (piG k))) -/ ring
    rw [this]; congr 1
    --> ⊢ ((Xm Ψ) (piG k)) (piG k) = ∑ p ∈ range (tri ndL), 2 * hw p * (gP k (pa p) * gP k (pb p)) * X (pa p) (pb p)
    · rw [piG, ← qf_lin, qf, sum_prs]; /-> ⊢ ∑ p ∈ range (tri ndL), hw p * (gP k (pa p) * ((Xm Ψ) (orbL (pa p))) (orbL (pb p)) * gP k (pb p) + gP k (pb p) * ((Xm Ψ) (orbL (pb p))) (orbL (pa p)) * gP k (pa p)) = … -/ exact sum_congr rfl fun p hp => by rw [x2 (orbL (pb p)), x4 p hp]; /-> p : ℕ;  hp : p ∈ range (tri ndL)  ⊢ hw p * (gP k (pa p) * X (pa p) (pb p) * gP k (pb p) + gP k (pb p) * X (pa p) (pb p) * gP k (pa p)) = … -/ ring
    --> ⊢ ((Xm Ψ) (chi k - piG k)) (sG k) = …
    · rw [x1]; /-> ⊢ ∑ j ∈ range n, (bS (sG k)) (e j) * (bS (chi k - piG k)) (lin n (fun i => X i j) e) = … -/ simp only [rG_er o h, map_sub, LinearMap.sub_apply]
  have y3 : ∀ c, rS (g3 c) Ψ = ∑ p ∈ range (tri ndL), gGp c p * X (pa p) (pb p) + ∑ j ∈ range n, bS (er (lin n (fun i => X i j) e)) (vr c (e j)) := fun c => by
    --> c : ℕ
    --> ⊢ (rS (g3 c)) Ψ = ∑ p ∈ range (tri ndL), gGp c p * X (pa p) (pb p) + ∑ j ∈ range n, … ((vr c) (e j))
    simp only [g3, linL, Xm_def, y2, mul_add, sum_add_distrib, gGp, vr_eq, linR, mul_sum, sum_mul, bS_comm (er _) (rG _)]
    congr 1 <;> rw [sum_comm] <;> exact sum_congr rfl fun _ _ => sum_congr rfl fun _ _ => by ring
  obtain ⟨η, hη⟩ : ∃ η : ℕ → ℝ, ∀ t, ∑ p ∈ range (tri ndL), oE p t * X (pa p) (pb p) = η t := ⟨_, fun _ => rfl⟩
  have p1 : ∀ j, (lin 3 η fun c => vr c (e j)) = φ j := fun j => by
    --> j : ℕ  ⊢ (lin 3 η fun c => (vr c) (e j)) = φ j
    rw [hφ]; refine sum_congr rfl fun c hc => ?_
    --> c : ℕ;  hc : c ∈ range 3
    --> ⊢ η c • (fun c => (vr c) (e j)) c = (fun c => X c c) c • (fun c => (vr c) (e j)) c
    have hc := mem_range.1 hc
    --> hc : c < 3
    have : pix c c < tri ndL := lt_of_lt_of_le (by interval_cases c <;> simp [pix, tri]) (tri_mono.monotone d3)
    rw [← hη]; /-> ⊢ (∑ p ∈ range (tri ndL), oE p c * X (pa p) (pb p)) • (fun c => (vr c) (e j)) c = … -/ simp [oE, hc, this, pix_eq X sx]
  have c := cost_le o t k0 he η
  --> c : ((rW kerL) (lin 3 η g3 + lin nR η gR)) (lin 3 η g3 + lin nR η gR) + 0.5 / KAP * ∑ j ∈ range n, (bC (lin 3 η fun c => (vr c) (e j))) (lin 3 η fun c => (vr c) (e j)) ≤ ∑ t ∈ range nR, DD t * η t ^ 2
  simp only [p1] at c
  --> c : … + 0.5 / KAP * ∑ x ∈ range n, (bC (φ x)) (φ x) ≤ ∑ t ∈ range nR, DD t * η t ^ 2
  have w : qf (tri ndL) oW (fun p => X (pa p) (pb p)) = 2 * rS (lin nR η gR) Ψ +
      2 * ∑ c ∈ range 3, η c * ∑ p ∈ range (tri ndL), gGp c p * X (pa p) (pb p) - ∑ t ∈ range nR, DD t * η t ^ 2 := by
    unfold oW; rw [qf_sum, linL, ← sum_pad r3, mul_sum, mul_sum, ← sum_add_distrib, ← sum_sub_distrib]; refine sum_congr rfl fun t _ => ?_
    --> t : ℕ;  x✝ : t ∈ range nR
    --> ⊢ (qf (tri ndL) (fun p q => oE p t * oF q t) fun p => X (pa p) (pb p)) = (2 * (η t * (rS (gR t)) Ψ) + 2 * if t < 3 then η t * ∑ p ∈ range (tri ndL), gGp t p * X (pa p) (pb p) else 0) - DD t * η t ^ 2
    trans η t * ∑ p ∈ range (tri ndL), oF p t * X (pa p) (pb p)
    --> ⊢ … = η t * ∑ p ∈ range (tri ndL), oF p t * X (pa p) (pb p)
    · rw [← hη, sum_mul_sum]; /-> ⊢ … = ∑ i ∈ range (tri ndL), ∑ j ∈ range (tri ndL), oE i t * X (pa i) (pb i) * (oF j t * X (pa j) (pb j)) -/ exact sum_congr rfl fun _ _ => sum_congr rfl fun _ _ => by ring
    --> ⊢ η t * ∑ p ∈ range (tri ndL), oF p t * X (pa p) (pb p) = …
    · by_cases q : t < 3 <;>
      simp only [oF, q, if_true, if_false, add_zero, sub_mul, mul_assoc, add_mul, sum_sub_distrib, sum_add_distrib, ← mul_sum, hη, y1] <;> ring
  have u : rS (lin 3 η g3) Ψ = ∑ c ∈ range 3, η c * ∑ p ∈ range (tri ndL), gGp c p * X (pa p) (pb p) +
      ∑ j ∈ range n, bS (er (lin n (fun i => X i j) e)) (φ j) := by
    simp only [linL, y3, mul_add, sum_add_distrib, ← p1, linR]; congr 1; simp only [mul_sum]; /-> ⊢ ∑ x ∈ range 3, ∑ i ∈ range n, η x * (bS (er (lin n (fun i_1 => X i_1 i) e))) ((vr x) (e i)) = ∑ x ∈ range n, ∑ i ∈ range 3, η i * (bS (er (lin n (fun i => X i x) e))) ((vr i) (e x)) -/ exact sum_comm
  have b := BZ (lin 3 η g3 + lin nR η gR) Ψ
  --> b : 2 * (rS (lin 3 η g3 + lin nR η gR)) Ψ ≤ ((rW wK) Ψ) Ψ + ((rW kerL) (lin 3 η g3 + lin nR η gR)) (lin 3 η g3 + lin nR η gR)
  rw [map_add rS, LinearMap.add_apply] at b
  --> b : 2 * ((rS (lin 3 η g3)) Ψ + (rS (lin nR η gR)) Ψ) ≤ …
  linarith only [b, c, w, u]

end BB
end
end

-- Module BFin
def BFin.Facts : Prop :=
  ((0 : ℕ) < (Numerics.«nZ»)) ∧
  (Numerics.psd (Numerics.«ndL») fun «i» «j» : ℕ => (Numerics.«zK» «i» «j»)) ∧
  (Numerics.psd (Numerics.«nZ») fun «i» «j» : ℕ => (Numerics.«zM» «i» «j»)) ∧
  (Numerics.psd (Numerics.«tri» (Numerics.«ndL»)) fun «i» «j» : ℕ => (Numerics.«zW» «i» «j»)) ∧
  True
section
noncomputable section
namespace BB
open QM Finset
open Numerics (ndL KAP HH2 tri pa pb oW nZ GI FI KI LI nI FR KR zM zF zT zl zc zK zU zW ECON)

theorem int_pos (d : ℕ) (v : Multiset ℕ → ℝ) (m : Multiset ℕ) (F : ℕ → ℤ) (k : ℤ) :
    0 ≤ ∑ a ∈ range d, ∑ c ∈ range d, ((F a : ℝ) * F c) * (Op v a a m * Op v c c m) -
      ∑ a ∈ range d, ((2 * (k : ℝ) + 1) * F a) * (Op v a a m * v m) + ((k : ℝ) * (k + 1)) * v m ^ 2 := …  -- left out, as it's much like another proof

theorem int_pos' (d : ℕ) (v : Multiset ℕ → ℝ) (m : Multiset ℕ) (F : ℕ → ℕ → ℤ) (k : ℕ → ℤ) (l : ℕ → ℝ) (hl : ∀ t, 0 ≤ l t) (T : ℕ) :
    0 ≤ ∑ a ∈ range d, ∑ c ∈ range d, (∑ t ∈ range T, l t * ((F t a : ℝ) * F t c)) * (Op v a a m * Op v c c m) -
      ∑ a ∈ range d, (∑ t ∈ range T, l t * ((2 * (k t : ℝ) + 1) * F t a)) * (Op v a a m * v m) + (∑ t ∈ range T, l t * ((k t : ℝ) * (k t + 1))) * v m ^ 2 := …  -- left out, as it's much like another proof

theorem sdp_le (z : BFin.Facts) {n : ℕ} (hd : ndL ≤ n) (v : Multiset ℕ → ℝ) :
    0 ≤ 171 * SS n 17 (fun m => qf (tri ndL) oW fun p => v (pa p ::ₘ pb p ::ₘ m)) + 19 * SS n 18 (fun m => qf ndL HH2 fun i => v (i ::ₘ m)) +
      zc * SS n 19 fun m => v m ^ 2 := by
  obtain ⟨z0, pK, pZ, pW, -⟩ := z
  --> z0 : 0 < nZ;  pK : Numerics.psd ndL fun i j => zK i j;  pZ : Numerics.psd nZ fun i j => zM i j
  --> pW : Numerics.psd (tri ndL) fun i j => zW i j
  have a := many_body hd v zT zl zc HH2 zK (fun m => by
    --> m : Multiset ℕ
    --> ⊢ 0 ≤ ∑ a ∈ range ndL, ∑ b ∈ range ndL, ∑ c ∈ range ndL, ∑ e ∈ range ndL, zT a b c e * (Op v a b m * Op v c e m) - ∑ a ∈ range ndL, ∑ b ∈ range ndL, zl a b * (Op v a b m * v m) + zc * v m ^ 2
    have a := psd_pull pZ z0 ndL GI (fun a b => Op v a b m) (v m)
    --> a : 0 ≤ ∑ a ∈ range ndL, ∑ b ∈ range ndL, ∑ c ∈ range ndL, ∑ e ∈ range ndL, (if GI a b < nZ ∧ GI c e < nZ then zM (GI a b) (GI c e) else 0) * (Op v a b m * Op v c e m) + ∑ a ∈ range ndL, ∑ b ∈ range ndL, (if GI a b < nZ then zM (GI a b) 0 + zM 0 (GI a b) else 0) * (Op v a b m * v m) + zM 0 0 * v m ^ 2
    have b := int_pos' ndL v m (fun t a => (FI t a : ℤ) - 100) (fun t => (KI t : ℤ) - 100) (fun t => |LI t|) (fun _ => abs_nonneg _) nI
    --> b : 0 ≤ ∑ a ∈ range ndL, ∑ c ∈ range ndL, (∑ t ∈ range nI, |LI t| * (↑(↑(FI t a) - 100) * ↑(↑(FI t c) - 100))) * (Op v a a m * Op v c c m) - ∑ a ∈ range ndL, (∑ t ∈ range nI, |LI t| * ((2 * ↑(↑(KI t) - 100) + 1) * ↑(↑(FI t a) - 100))) * (Op v a a m * v m) + (∑ t ∈ range nI, |LI t| * (↑(↑(KI t) - 100) * (↑(↑(KI t) - 100) + 1))) * v m ^ 2
    have e1 : ∀ t a, (((FI t a : ℤ) - 100 : ℤ) : ℝ) = FR t a := fun t a => by simp [FR]
    have e2 : ∀ t, (((KI t : ℤ) - 100 : ℤ) : ℝ) = KR t := fun t => by simp [KR]
    simp only [e1, e2] at b
    --> b : 0 ≤ ∑ x ∈ range ndL, ∑ x_1 ∈ range ndL, (∑ x_2 ∈ range nI, |LI x_2| * (FR x_2 x * FR x_2 x_1)) * (Op v x x m * Op v x_1 x_1 m) - ∑ x ∈ range ndL, (∑ x_1 ∈ range nI, |LI x_1| * ((2 * KR x_1 + 1) * FR x_1 x)) * (Op v x x m * v m) + (∑ x ∈ range nI, |LI x| * (KR x * (KR x + 1))) * v m ^ 2
    have c : ∑ a ∈ range ndL, ∑ b ∈ range ndL, ∑ c ∈ range ndL, ∑ e ∈ range ndL, (if c = e then if a = b then zF a c else 0 else 0) * (Op v a b m * Op v c e m) =
        ∑ a ∈ range ndL, ∑ c ∈ range ndL, zF a c * (Op v a a m * Op v c c m) := by
      refine sum_congr rfl fun a ha => ?_
      --> a : ℕ;  ha : a ∈ range ndL
      --> ⊢ ∑ b ∈ range ndL, ∑ c ∈ range ndL, ∑ e ∈ range ndL, (if c = e then if a = b then zF a c else 0 else 0) * (Op v a b m * Op v c e m) = ∑ c ∈ range ndL, zF a c * (Op v a a m * Op v c c m)
      rw [sum_comm]; refine sum_congr rfl fun c hc => ?_
      --> c : ℕ;  hc : c ∈ range ndL
      --> ⊢ ∑ x ∈ range ndL, ∑ e ∈ range ndL, (if c = e then if a = x then zF a c else 0 else 0) * (Op v a x m * Op v c e m) = zF a c * (Op v a a m * Op v c c m)
      simp only [ite_mul, zero_mul, sum_ite_eq, ha, hc, if_true]
    have d : ∀ F : ℕ → ℝ, ∑ a ∈ range ndL, ∑ b ∈ range ndL, (if a = b then F a else 0) * (Op v a b m * v m) = ∑ a ∈ range ndL, F a * (Op v a a m * v m) :=
      fun F => sum_congr rfl fun a ha => by simp only [ite_mul, zero_mul, sum_ite_eq, ha, if_true]
    simp only [zT, zl, zc, add_mul (ite _ _ _), sub_mul, sum_add_distrib, sum_sub_distrib]
    rw [c, d]; simp only [zF]; linarith only [a, b]) (fun _ _ => rfl) pK
  --> a : (SS n 17 fun m => ∑ b ∈ range ndL, ∑ c ∈ range ndL, ∑ a ∈ range ndL, ∑ e ∈ range ndL, ((19 * if c = a then zK b e else 0) - 342 * zT a b c e) * (v (b ::ₘ c ::ₘ m) * v (e ::ₘ a ::ₘ m))) ≤ (19 * SS n 18 fun m => qf ndL HH2 fun i => v (i ::ₘ m)) + zc * SS n 19 fun m => v m ^ 2
  have b : 0 ≤ SS n 17 fun m => 171 * (qf (tri ndL) oW fun p => v (pa p ::ₘ pb p ::ₘ m)) + ∑ b ∈ range ndL, ∑ c ∈ range ndL, ∑ a ∈ range ndL, ∑ e ∈ range ndL,
      zU b c a e * (v (b ::ₘ c ::ₘ m) * v (e ::ₘ a ::ₘ m)) := sum_nonneg fun m _ => by
    --> m : Fin 17 → ℕ;  x✝ : m ∈ tup n 17
    --> ⊢ 0 ≤ (fun m => (171 * …) + ∑ b ∈ range ndL, ∑ c ∈ range ndL, ∑ a ∈ range ndL, ∑ e ∈ range ndL, zU b c a e * (v (b ::ₘ c ::ₘ m) * v (e ::ₘ a ::ₘ m))) (ms m)
    beta_reduce
    --> ⊢ 0 ≤ (171 * qf (tri ndL) oW fun p => v (pa p ::ₘ pb p ::ₘ ms m)) + ∑ b ∈ range ndL, ∑ c ∈ range ndL, ∑ a ∈ range ndL, ∑ e ∈ range ndL, zU b c a e * (v (b ::ₘ c ::ₘ ms m) * v (e ::ₘ a ::ₘ ms m))
    rw [pairs4 ndL zU (fun b c => v (b ::ₘ c ::ₘ _)) fun i j => by rw [Multiset.cons_swap], ← qf_mul, ← qf_add]; /-> ⊢ 0 ≤ qf (tri ndL) (fun i j => 171 * oW i j + Numerics.hw i * Numerics.hw j * (zU (pa i) (pb i) (pa j) (pb j) + zU (pa i) (pb i) (pb j) (pa j) + zU (pb i) (pa i) (pa j) (pb j) + zU (pb i) (pa i) (pb j) (pa j))) fun p => v (pa p ::ₘ pb p ::ₘ ms m) -/ exact pW _
  rw [SS_add, SS_mul] at b; simp only [zU] at b
  --> b : 0 ≤ (171 * SS n 17 fun m => …) + SS n 17 fun m => ∑ b ∈ range ndL, ∑ c ∈ range ndL, ∑ a ∈ range ndL, ∑ e ∈ range ndL, ((19 * if c = a then zK b e else 0) - 342 * zT a b c e) * …
  linarith only [a, b]

theorem lower_bound (o : BTrL.Facts) (h : BOne.Facts) (g : BCloud.Facts) (r : BRes.Facts) (l : BLab.Facts) (t : BTwo.Facts) (s : BOns.Facts) (z : BFin.Facts) :
    ECON - 14.25 - zc ≤ quantity := by
  refine le_trans (le_of_eq (by ring)) (lower_of s (onL o) (B := -14.25 - zc) fun n e v hd he hE => ?_)
  --> n : ℕ;  e : ℕ → OS;  v : Multiset ℕ → ℝ;  hd : ndL ≤ n;  he : ONS n e;  hE : ∀ i < ndL, e i = orbL i
  --> ⊢ ((-14.25 - zc) * SS n 19 fun m => v m ^ 2) ≤ (19 * SS n 18 fun m => hT (lin n (fun i => v (i ::ₘ m)) e)) + 171 * SS n 17 fun m => ((rW wK) (two n (fun i j => v (i ::ₘ j ::ₘ m)) e)) (two n (fun i j => v (i ::ₘ j ::ₘ m)) e)
  have k0 : 0 < KAP := l.1.1
  obtain ⟨f, hf⟩ : ∃ f : Multiset ℕ → OS, ∀ m, lin n (fun i => v (i ::ₘ m)) e = f m := ⟨_, fun _ => rfl⟩
  obtain ⟨φ, hφ⟩ : ∃ φ : ℕ → Multiset ℕ → OS, ∀ j m, φ j m = lin 3 (fun c => v (c ::ₘ c ::ₘ m)) fun c => vr c (e j) := ⟨_, fun _ _ => rfl⟩
  have a := resid bC bC_comm bC_nonneg (t.1.2.trans hd) v (fun c j => vr c (e j)) (fun M => bS (er (f M))) (fun M => KAP * bT (er (f M)) (er (f M)))
    (k := 0.25 / KAP) (by positivity) (fun M ρ => by
      --> M : Multiset ℕ;  ρ : OS
      --> ⊢ 0 ≤ (bS (er (f M))) ρ + KAP * (bT (er (f M))) (er (f M)) + 0.25 / KAP * (bC ρ) ρ
      have := poisson ρ ((-2 * KAP) • er (f M))
      --> this : 2 * (bS ρ) ((-2 * KAP) • er (f M)) ≤ (bT ((-2 * KAP) • er (f M))) ((-2 * KAP) • er (f M)) + (bC ρ) ρ
      simp only [map_smul, LinearMap.smul_apply, smul_eq_mul, bS_comm ρ] at this
      --> this : 2 * (-2 * KAP * (bS (er (f M))) ρ) ≤ -2 * KAP * (-2 * KAP * (bT (er (f M))) (er (f M))) + (bC ρ) ρ
      refine (mul_nonneg (show 0 ≤ 0.25 / KAP by positivity) (sub_nonneg.2 this)).trans_eq ?_
      --> ⊢ 0.25 / KAP * (-2 * KAP * (-2 * KAP * (bT (er (f M))) (er (f M))) + (bC ρ) ρ - 2 * (-2 * KAP * (bS (er (f M))) ρ)) = …
      field_simp; ring) φ hφ
  --> a : 0 ≤ ((18 * SS n 17 fun m => ∑ j ∈ range n, (bS (er (f (j ::ₘ m)))) (φ j m)) + SS n 18 fun M => KAP * (bT (er (f M))) (er (f M))) + 0.25 / KAP * ((18 * SS n 17 fun m => ∑ j ∈ range n, (bC (φ j m)) (φ j m)) + 306 * SS n 18 fun M => ∑ c ∈ range 3, (bC (lin n (fun i => v (i ::ₘ M)) fun j => (vr c) (e j))) (lin n (fun i => v (i ::ₘ M)) fun j => (vr c) (e j)))
  simp only [← map_lin, hf, SS_mul] at a
  --> a : 0 ≤ (… + KAP * SS n 18 fun m => (bT (er (f m))) (er (f m))) + 0.25 / KAP * (… + 306 * SS n 18 fun M => ∑ x ∈ range 3, (bC ((vr x) (f M))) ((vr x) (f M)))
  have b : SS n 18 (fun m => qf ndL HH2 (fun i => v (i ::ₘ m)) + KAP * bT (er (f m)) (er (f m)) + 76.5 / KAP * ∑ c ∈ range 3, bC (vr c (f m)) (vr c (f m))) ≤
      SS n 18 fun m => hT (f m) + 0.75 * ∑ i ∈ range n, v (i ::ₘ m) ^ 2 := SS_mono fun m _ _ => by
    --> m : Multiset ℕ;  x✝¹ : m.card = 18;  x✝ : ∀ i ∈ m, i < n
    --> ⊢ (qf ndL HH2 fun i => v (i ::ₘ m)) + KAP * (bT (er (f m))) (er (f m)) + 76.5 / KAP * ∑ c ∈ range 3, (bC ((vr c) (f m))) ((vr c) (f m)) ≤ hT (f m) + 0.75 * ∑ i ∈ range n, v (i ::ₘ m) ^ 2
    have x : ∀ i < ndL, xs (f m) i = v (i ::ₘ m) := fun i hi => by rw [xs, ← hE i hi, ← hf, he.coef (hi.trans_le hd)]
    have y : bS (f m) (f m) = ∑ i ∈ range n, v (i ::ₘ m) ^ 2 := by
      rw [← hf, linL]; /-> ⊢ ∑ i ∈ range n, v (i ::ₘ m) * (bS (e i)) (lin n (fun i => v (i ::ₘ m)) e) = ∑ i ∈ range n, v (i ::ₘ m) ^ 2 -/ exact sum_congr rfl fun i hi => by rw [he.coef (mem_range.1 hi), sq]
    rw [← y, ← qf_congr' x]; /-> ⊢ qf ndL HH2 (xs (f m)) + KAP * (bT (er (f m))) (er (f m)) + … ≤ hT (f m) + 0.75 * (bS (f m)) (f m) -/ exact lab_le o h g r l _
  have c : SS n 17 (fun m => qf (tri ndL) oW (fun p => v (pa p ::ₘ pb p ::ₘ m)) + 2 * ∑ j ∈ range n, bS (er (f (j ::ₘ m))) (φ j m) +
      0.5 / KAP * ∑ j ∈ range n, bC (φ j m) (φ j m)) ≤
      SS n 17 fun m => rW wK (two n (fun i j => v (i ::ₘ j ::ₘ m)) e) (two n (fun i j => v (i ::ₘ j ::ₘ m)) e) := SS_mono fun m _ _ => by
    --> m : Multiset ℕ;  x✝¹ : m.card = 17;  x✝ : ∀ i ∈ m, i < n
    --> ⊢ (qf (tri ndL) oW fun p => v (pa p ::ₘ pb p ::ₘ m)) + 2 * ∑ j ∈ range n, (bS (er (f (j ::ₘ m)))) (φ j m) + 0.5 / KAP * ∑ j ∈ range n, (bC (φ j m)) (φ j m) ≤ …
    simp only [← hf]
    --> ⊢ … + 2 * ∑ x ∈ range n, (bS (er (lin n (fun i => v (i ::ₘ x ::ₘ m)) e))) (φ x m) + … ≤ …
    exact two_le (bazley s) o h t k0 hd he hE (fun i j => v (i ::ₘ j ::ₘ m)) (fun i j => by rw [Multiset.cons_swap]) (fun j => φ j m) fun j => hφ j m
  simp only [SS_add, SS_mul] at b c
  --> b : (((SS n 18 fun m => qf ndL HH2 fun i => v (i ::ₘ m)) + KAP * SS n 18 fun m => (bT (er (f m))) (er (f m))) + 76.5 / KAP * SS n 18 fun m => …) ≤ (SS n 18 fun m => hT (f m)) + 0.75 * SS n 18 fun m => ∑ i ∈ range n, v (i ::ₘ m) ^ 2
  --> c : (((SS n 17 fun m => qf (tri ndL) oW fun p => v (pa p ::ₘ pb p ::ₘ m)) + 2 * SS n 17 fun m => …) + 0.5 / KAP * SS n 17 fun m => ∑ j ∈ range n, (bC (φ j m)) (φ j m)) ≤ …
  have d := sdp_le z hd v
  --> d : 0 ≤ ((171 * SS n 17 fun m => qf (tri ndL) oW fun p => v (pa p ::ₘ pb p ::ₘ m)) + 19 * SS n 18 fun m => qf ndL HH2 fun i => v (i ::ₘ m)) + zc * SS n 19 fun m => v m ^ 2
  rw [SS_succ (N := 18)] at d ⊢
  --> d : 0 ≤ … + zc * SS n 18 fun m => ∑ i ∈ range n, v (i ::ₘ m) ^ 2
  --> ⊢ ((-14.25 - zc) * SS n 18 fun m => ∑ i ∈ range n, v (i ::ₘ m) ^ 2) ≤ …
  simp only [hf, div_eq_mul_inv _ KAP] at a b c ⊢
  --> a : 0 ≤ … + 0.25 * KAP⁻¹ * …;  b : (… + 76.5 * KAP⁻¹ * …) ≤ …;  c : (… + 0.5 * KAP⁻¹ * …) ≤ …
  --> ⊢ … ≤ (19 * SS n 18 fun m => hT (f m)) + …
  linarith only [a, b, c, d]

end BB
end
end

-- Module BTrU
def BTrU.Facts : Prop :=
  (∀ «j» : ℕ, «j» < (Numerics.«ndU») → ((0 : ℝ) < (Numerics.«gLU» «j» «j»))) ∧
  True
section
noncomputable section
namespace BB
open QM Finset
open Numerics (tri pix pa pb noU nsU ndU gDU pSU pEU pXU gHU gMU gLU gCU e0U e1U e2U e3U e4U e5U eriU)

def lobU (i : ℕ) : OS := lob (noU + i)
def orbU (a : ℕ) : OS := lin nsU (gCU a) lobU

theorem onU (h : BTrU.Facts) : ∀ i < ndU, ∀ j < ndU, bS (orbU i) (orbU j) = if i = j then 1 else 0 := by
  have m : ∀ a b, gMU a b = bS (lin nsU (gDU a) lobU) (lin nsU (gDU b) lobU) := fun a b => by
    --> a b : ℕ  ⊢ gMU a b = (bS (lin nsU (gDU a) lobU)) (lin nsU (gDU b) lobU)
    rw [linR]; /-> ⊢ gMU a b = ∑ i ∈ range nsU, gDU b i * (bS (lin nsU (gDU a) lobU)) (lobU i) -/ simp only [linL, gMU, gHU, mS_eq, lobU]
  refine gram_on bS bS_comm (fun a => lin nsU (gDU a) lobU) orbU gLU (fun j i => ?_) (fun j => ?_) ?_
  --> j i : ℕ
  --> ⊢ gLU j i = ((bS (lin nsU (gDU i) lobU)) (lin nsU (gDU j) lobU) - ∑ k ∈ range j, gLU k j * gLU k i) / √((bS (lin nsU (gDU j) lobU)) (lin nsU (gDU j) lobU) - ∑ k ∈ range j, gLU k j * gLU k j)
  · rw [gLU]; /-> ⊢ (gMU i j - ∑ k ∈ range j, gLU k j * gLU k i) / √(gMU j j - ∑ k ∈ range j, gLU k j * gLU k j) = … -/ simp only [m]
  --> j : ℕ  ⊢ orbU j = (1 / gLU j j) • (lin nsU (gDU j) lobU - lin j (fun k => gLU k j) orbU)
  · simp only [orbU]
    --> ⊢ lin nsU (gCU j) lobU = (1 / gLU j j) • (lin nsU (gDU j) lobU - lin j (fun k => gLU k j) orbU)
    rw [show gCU j = fun i => 1 / gLU j j * (gDU j i - ∑ k ∈ range j, gLU k j * gCU k i) from funext fun i => by rw [gCU]]
    --> ⊢ lin nsU (fun i => 1 / gLU j j * (gDU j i - ∑ k ∈ range j, gLU k j * gCU k i)) lobU = …
    simp only [lin_mul, lin_sub, lin_sum]; /-> ⊢ (1 / gLU j j) • (lin nsU (gDU j) lobU - ∑ x ∈ range j, gLU x j • lin nsU (gCU x) lobU) = … -/ rfl
  --> ⊢ ∀ j < ndU, 0 < gLU j j
  · exact h.1

def kerU (x : Space) : ℝ := ‖x‖⁻¹
theorem meanU : Mean kerU Numerics.ferf := mean_inv
theorem kerU_symm (x y : Space) : kerU (x - y) = kerU (y - x) := by simp only [kerU, norm_sub_rev x]

theorem eriU_eq (a b c e : ℕ) : eriU a b c e = rW kerU (tn (orbU a) (orbU c)) (tn (orbU b) (orbU e)) := by
  have sw := bE_swap meanU.w kerU_symm
  --> sw : ∀ (f' g' f g : OS), ((bE kerU f' g') f) g = ((bE kerU f g) f') g'
  have px : ∀ (v : ℕ → OS) f g i j, bE kerU f g (v (pa (pix i j))) (v (pb (pix i j))) = bE kerU f g (v i) (v j) :=
    fun v f g => pix_eq (fun i j => bE kerU f g (v i) (v j)) fun _ _ => bE_comm meanU.w _ _ _ _
  have h1 : ∀ p q, e1U p q = bE kerU (lobU (pa q)) (lobU (pb q)) (lobU (pa p)) (lobU (pb p)) :=
    sym_tab (A := e0U) (fun _ _ => sw _ _ _ _) fun p q l => by
      --> p q : ℕ;  l : q ≤ p  ⊢ e0U p q = ((bE kerU (lobU (pa q)) (lobU (pb q))) (lobU (pa p))) (lobU (pb p))
      simp only [e0U, if_pos l, bE_eq, lobU, lob_two meanU, pSU, pEU, pXU]
  have tr : ∀ f g a b, ∑ j ∈ range nsU, gCU b j * ∑ i ∈ range nsU, gCU a i * bE kerU f g (lobU i) (lobU j) = bE kerU f g (orbU a) (orbU b) :=
    fun f g a b => by simp only [orbU]; rw [linR]; /-> f g : OS  ⊢ ∑ j ∈ range nsU, gCU b j * ∑ i ∈ range nsU, gCU a i * ((bE kerU f g) (lobU i)) (lobU j) = ∑ i ∈ range nsU, gCU b i * ((bE kerU f g) (lin nsU (gCU a) lobU)) (lobU i) -/ simp only [linL]
  have h3 : ∀ q p, e3U q p = bE kerU (orbU (pa p)) (orbU (pb p)) (lobU (pa q)) (lobU (pb q)) := fun q p => by
    --> q p : ℕ  ⊢ e3U q p = ((bE kerU (orbU (pa p)) (orbU (pb p))) (lobU (pa q))) (lobU (pb q))
    rw [sw]; /-> ⊢ e3U q p = ((bE kerU (lobU (pa q)) (lobU (pb q))) (orbU (pa p))) (orbU (pb p)) -/ simp only [e3U, e2U, h1, px lobU, tr]
  have h5 : ∀ p q, e5U p q = bE kerU (orbU (pa p)) (orbU (pb p)) (orbU (pa q)) (orbU (pb q)) := fun q p => by
    --> q p : ℕ  ⊢ e5U q p = ((bE kerU (orbU (pa q)) (orbU (pb q))) (orbU (pa p))) (orbU (pb p))
    simp only [e5U, e4U, h3, px lobU, tr]
  rw [eriU, h5, px orbU, sw, px orbU, sw, bE_eq]

end BB
end
end

-- Module BUp
def BUp.Facts : Prop :=
  (∀ «J» : ℕ, «J» < (Numerics.«N17») → (((Numerics.«sl17» (Numerics.«K17» «J»)) = «J») ∧ ((∑ «a» ∈ Finset.range (Numerics.«ndU»), (Numerics.«C17» «J» «a»)) = (17 : ℕ)))) ∧
  (∀ «s» : ℕ, «s» < (Numerics.«N19») → (∀ «i» : ℕ, «i» < (Numerics.«ndU») → (∀ «j» : ℕ, «j» < (Numerics.«ndU») → ((0 : ℕ) < (Numerics.«uK» «s» «i» «j»))))) ∧
  ((∑ «J» ∈ Finset.range (Numerics.«N17»), ((Numerics.«uQ» «J») / (∏ «a» ∈ Finset.range (Numerics.«ndU»), ((Nat.cast (Nat.factorial (Numerics.«C17» «J» «a»)) : ℝ))))) < (0 : ℝ)) ∧
  True
section
noncomputable section
namespace BB
open QM Finset
open Numerics (ndU nsU noU gCU eriU ENUC N19 N17 C19 C17 HK CF EUP K19 K17 sl19 sl17 uC uV uX uH0 uH uQ uM uK)

def indc (d : ℕ) (c : ℕ → ℕ) (m : Multiset ℕ) : ℝ := if ∀ a < d, m.count a = c a then 1 else 0

theorem multinom (d N : ℕ) (c : ℕ → ℕ) (h : ∑ a ∈ range d, c a = N) :
    SS d N (indc d c) * ∏ a ∈ range d, ((c a).factorial : ℝ) = N.factorial := by
  induction N generalizing c with
  | zero =>
    --> h : ∑ a ∈ range d, c a = 0
    --> ⊢ SS d 0 (indc d c) * ∏ a ∈ range d, ↑(c a).factorial = ↑(Nat.factorial 0)
    rw [sum_eq_zero_iff] at h
    --> h : ∀ i ∈ range d, c i = 0
    rw [SS_zero, indc, if_pos fun a ha => by simp [h a (mem_range.2 ha)], prod_eq_one fun a ha => by simp [h a ha]]; /-> ⊢ 1 * 1 = ↑(Nat.factorial 0) -/ simp
  | succ N ih =>
    --> ih : ∀ (c : ℕ → ℕ), ∑ a ∈ range d, c a = N → SS d N (indc d c) * ∏ a ∈ range d, ↑(c a).factorial = ↑N.factorial
    --> h : ∑ a ∈ range d, c a = N + 1
    --> ⊢ SS d (N + 1) (indc d c) * ∏ a ∈ range d, ↑(c a).factorial = ↑(N + 1).factorial
    obtain ⟨j, hj, h0⟩ := exists_ne_zero_of_sum_ne_zero (s := range d) (f := c) (by omega)
    --> j : ℕ;  hj : j ∈ range d;  h0 : c j ≠ 0
    obtain ⟨b, hb⟩ : ∃ b : ℕ → ℕ, ∀ a, c a = b a + if a = j then 1 else 0 :=
      ⟨fun a => c a - if a = j then 1 else 0, fun a => by by_cases e : a = j <;> simp [e]; /-> a : ℕ;  e : a = j  ⊢ c j = c j - 1 + 1 -/ omega⟩
    have h1 := ih b (by simpa [hb, sum_add_distrib, mem_range.1 hj] using h)
    --> h1 : SS d N (indc d b) * ∏ a ∈ range d, ↑(b a).factorial = ↑N.factorial
    have h2 : ∏ a ∈ range d, ((c a).factorial : ℝ) = c j * ∏ a ∈ range d, ((b a).factorial : ℝ) := by
      have : ∀ a, ((c a).factorial : ℝ) = (if a = j then (c j : ℝ) else 1) * (b a).factorial := fun a => by
        --> a : ℕ  ⊢ ↑(c a).factorial = (if a = j then ↑(c j) else 1) * ↑(b a).factorial
        by_cases e : a = j <;> simp [e, hb, Nat.factorial_succ]
      simp only [this, prod_mul_distrib, prod_ite_eq', if_pos hj]
    have h3 := SS_count (mem_range.1 hj) N (indc d c)
    --> h3 : (SS d (N + 1) fun m => ↑(Multiset.count j m) * indc d c m) = (↑N + 1) * SS d N fun m => indc d c (j ::ₘ m)
    have e1 : ∀ m : Multiset ℕ, m.count j * indc d c m = c j * indc d c m := fun m => by
      --> m : Multiset ℕ  ⊢ ↑(Multiset.count j m) * indc d c m = ↑(c j) * indc d c m
      unfold indc; split_ifs with e
      --> e : ∀ a < d, Multiset.count a m = c a  ⊢ ↑(Multiset.count j m) * 1 = ↑(c j) * 1
      · rw [e j (mem_range.1 hj)]
      --> e : ¬∀ a < d, Multiset.count a m = c a  ⊢ ↑(Multiset.count j m) * 0 = ↑(c j) * 0
      · simp
    have e2 : ∀ m : Multiset ℕ, indc d c (j ::ₘ m) = indc d b m := fun m => by
      --> m : Multiset ℕ  ⊢ indc d c (j ::ₘ m) = indc d b m
      simp only [indc, hb, Multiset.count_cons, add_left_inj]
    simp only [e1, e2] at h3
    --> h3 : (SS d (N + 1) fun m => ↑(c j) * indc d c m) = (↑N + 1) * SS d N fun m => indc d b m
    rw [SS_mul] at h3
    --> h3 : ↑(c j) * SS d (N + 1) (indc d c) = (↑N + 1) * SS d N fun m => indc d b m
    rw [h2, Nat.factorial_succ]; push_cast; rw [← h1]
    --> ⊢ SS d (N + 1) (indc d c) * (↑(c j) * ∏ a ∈ range d, ↑(b a).factorial) = (↑N + 1) * (SS d N (indc d b) * ∏ a ∈ range d, ↑(b a).factorial)
    linear_combination (∏ a ∈ range d, ((b a).factorial : ℝ)) * h3

def keyU (m : Multiset ℕ) : ℕ := ∑ a ∈ range ndU, m.count a * HK a
def vU (m : Multiset ℕ) : ℝ :=
  if sl19 (keyU m) < N19 then if ∀ a < ndU, m.count a = C19 (sl19 (keyU m)) a then CF (sl19 (keyU m)) else 0 else 0

theorem keyU_cons {i : ℕ} (h : i < ndU) (m) : keyU (i ::ₘ m) = keyU m + HK i := by
  simp [keyU, Multiset.count_cons, add_mul, sum_add_distrib, h]

theorem keyU_eq {m J} (h : ∀ a < ndU, Multiset.count a m = C17 J a) : keyU m = K17 J :=
  sum_congr rfl fun a ha => by rw [h a (mem_range.1 ha)]

def QU (X : ℕ → ℕ → ℝ) : ℝ := ∑ j ∈ range ndU, ∑ i ∈ range ndU, X i j *
  (171 * ∑ k ∈ range ndU, ∑ l ∈ range ndU, X k l * eriU k i l j + 19 * ∑ k ∈ range ndU, X k j * uH k i + (ENUC - EUP) * X i j)

theorem QU_congr {X Y} (h : ∀ i ∈ range ndU, ∀ j ∈ range ndU, X i j = Y i j) : QU X = QU Y := by
  unfold QU; /-> ⊢ ∑ j ∈ range ndU, ∑ i ∈ range ndU, X i j * (171 * ∑ k ∈ range ndU, ∑ l ∈ range ndU, X k l * eriU k i l j + 19 * ∑ k ∈ range ndU, X k j * uH k i + (ENUC - EUP) * X i j) = ∑ j ∈ range ndU, ∑ i ∈ range ndU, Y i j * (171 * ∑ k ∈ range ndU, ∑ l ∈ range ndU, Y k l * eriU k i l j + 19 * ∑ k ∈ range ndU, Y k j * uH k i + (ENUC - EUP) * Y i j) -/ simp +contextual only [h]

theorem uQ_eq (J) : uQ J = QU (uX J) := by
  simp only [uQ, skip0]; /-> ⊢ ∑ x ∈ range ndU, ∑ x_1 ∈ range ndU, uX J x_1 x * (171 * ∑ x_2 ∈ range ndU, ∑ x_3 ∈ range ndU, uX J x_2 x_3 * eriU x_2 x_1 x_3 x + 19 * ∑ x_2 ∈ range ndU, uX J x_2 x * uH x_2 x_1 + (ENUC - EUP) * uX J x_1 x) = QU (uX J) -/ rfl

theorem uH_eq (a b) : uH a b = (bT + bW uN) (orbU a) (orbU b) := by
  have : ∀ i j, uH0 i j = (bT + bW uN) (lobU i) (lobU j) := fun i j => by
    --> i j : ℕ  ⊢ uH0 i j = ((bT + bW uN) (lobU i)) (lobU j)
    simp only [uH0, LinearMap.add_apply, bW_uN, mT_eq, mV_eq, lobU, sub_eq_add_neg]
  rw [orbU, orbU, linR]; /-> ⊢ uH a b = ∑ i ∈ range nsU, gCU b i * ((bT + bW uN) (lin nsU (gCU a) lobU)) (lobU i) -/ simp only [linL, uH, this]

theorem QU_le (h : BUp.Facts) (m : Multiset ℕ) :
    QU (fun i j => vU (i ::ₘ j ::ₘ m)) = ∑ J ∈ range N17, uQ J * indc ndU (C17 J) m := by
  obtain ⟨h1, h2, -⟩ := h
  --> h1 : ∀ J < N17, sl17 (K17 J) = J ∧ ∑ a ∈ range ndU, C17 J a = 17
  --> h2 : ∀ s < N19, ∀ i < ndU, ∀ j < ndU, 0 < uK s i j
  by_cases ex : ∃ J < N17, ∀ a < ndU, m.count a = C17 J a
  --> ex : ∃ J < N17, ∀ a < ndU, Multiset.count a m = C17 J a
  · obtain ⟨J, hJ, e⟩ := ex
    --> J : ℕ;  hJ : J < N17;  e : ∀ a < ndU, Multiset.count a m = C17 J a
    rw [sum_eq_single_of_mem J (mem_range.2 hJ), indc, if_pos e, mul_one, uQ_eq]
    --> ⊢ (QU fun i j => vU (i ::ₘ j ::ₘ m)) = QU (uX J)
    · refine QU_congr fun i hi j hj => ?_
      --> i : ℕ;  hi : i ∈ range ndU;  j : ℕ;  hj : j ∈ range ndU  ⊢ vU (i ::ₘ j ::ₘ m) = uX J i j
      simp only [vU, uX, uV, keyU_cons (mem_range.1 hi), keyU_cons (mem_range.1 hj), keyU_eq e]
      --> ⊢ (if sl19 (K17 J + HK j + HK i) < N19 then if ∀ a < ndU, Multiset.count a (i ::ₘ j ::ₘ m) = C19 (sl19 (K17 J + HK j + HK i)) a then CF (sl19 (K17 J + HK j + HK i)) else 0 else 0) = if sl19 (K17 J + HK j + HK i) < N19 then if ∀ a < ndU, uC J i j a = C19 (sl19 (K17 J + HK j + HK i)) a then CF (sl19 (K17 J + HK j + HK i)) else 0 else 0
      have : ∀ a < ndU, (i ::ₘ j ::ₘ m).count a = uC J i j a := fun a ha => by simp only [Multiset.count_cons, uC, e a ha]
      simp +contextual only [this]
    --> ⊢ ∀ b ∈ range N17, b ≠ J → uQ b * indc ndU (C17 b) m = 0
    · intro I hI ne
      --> I : ℕ;  hI : I ∈ range N17;  ne : I ≠ J  ⊢ uQ I * indc ndU (C17 I) m = 0
      rw [indc, if_neg, mul_zero]
      --> ⊢ ¬∀ a < ndU, Multiset.count a m = C17 I a
      intro e'; apply ne
      --> e' : ∀ a < ndU, Multiset.count a m = C17 I a  ⊢ I = J
      rw [← (h1 I (mem_range.1 hI)).1, ← keyU_eq e', keyU_eq e, (h1 J hJ).1]
  --> ex : ¬∃ J < N17, ∀ a < ndU, Multiset.count a m = C17 J a
  · rw [sum_eq_zero fun J hJ => by rw [indc, if_neg fun e => ex ⟨J, mem_range.1 hJ, e⟩, mul_zero], QU_congr (Y := fun _ _ => 0)]
    --> ⊢ (QU fun x x_1 => 0) = 0
    · simp [QU]
    --> ⊢ ∀ i ∈ range ndU, ∀ j ∈ range ndU, vU (i ::ₘ j ::ₘ m) = 0
    intro i hi j hj
    --> i : ℕ;  hi : i ∈ range ndU;  j : ℕ;  hj : j ∈ range ndU
    rw [mem_range] at hi hj
    --> hi : i < ndU;  hj : j < ndU
    unfold vU
    --> ⊢ (if sl19 (keyU (i ::ₘ j ::ₘ m)) < N19 then if ∀ a < ndU, Multiset.count a (i ::ₘ j ::ₘ m) = C19 (sl19 (keyU (i ::ₘ j ::ₘ m))) a then CF (sl19 (keyU (i ::ₘ j ::ₘ m))) else 0 else 0) = 0
    generalize sl19 (keyU (i ::ₘ j ::ₘ m)) = s
    --> s : ℕ
    --> ⊢ (if s < N19 then if ∀ a < ndU, Multiset.count a (i ::ₘ j ::ₘ m) = C19 s a then CF s else 0 else 0) = 0
    split_ifs with hs e <;> try rfl
    --> hs : s < N19;  e : ∀ a < ndU, Multiset.count a (i ::ₘ j ::ₘ m) = C19 s a  ⊢ CF s = 0
    exfalso
    --> ⊢ False
    have k := h2 s hs i hi j hj
    --> k : 0 < uK s i j
    rw [uK, if_neg] at k
    --> k : 0 < uM s i j (sl17 (K19 s - HK i - HK j))
    · generalize sl17 (K19 s - HK i - HK j) = J at k
      --> J : ℕ;  k : 0 < uM s i j J
      unfold uM at k
      --> k : 0 < if J < N17 then if ∀ a < ndU, uC J i j a = C19 s a then 1 else 0 else 0
      split_ifs at k with hJ q <;> try omega
      --> hJ : J < N17;  q : ∀ a < ndU, uC J i j a = C19 s a;  k : 0 < 1
      refine ex ⟨J, hJ, fun a ha => ?_⟩
      --> a : ℕ;  ha : a < ndU  ⊢ Multiset.count a m = C17 J a
      have := (e a ha).trans (q a ha).symm
      --> this : Multiset.count a (i ::ₘ j ::ₘ m) = uC J i j a
      simpa only [Multiset.count_cons, uC, add_left_inj] using this
    --> k : 0 < if C19 s i = 0 ∨ C19 s j ≤ if j = i then 1 else 0 then 1 else uM s i j (sl17 (K19 s - HK i - HK j))
    --> ⊢ ¬(C19 s i = 0 ∨ C19 s j ≤ if j = i then 1 else 0)
    · rw [← e i hi, ← e j hj]
      --> ⊢ ¬(Multiset.count i (i ::ₘ j ::ₘ m) = 0 ∨ Multiset.count j (i ::ₘ j ::ₘ m) ≤ if j = i then 1 else 0)
      simp [Multiset.count_cons]

theorem upper_bound (g : BTrU.Facts) (h : BUp.Facts) : quantity < EUP := by
  have on := ONS.on (onU g)
  --> on : ON ndU fun i => (orbU i).f
  have tr := trial_wf (fun i => (orbU i).orb) ndU 19 vU
  --> tr : Trial (wf ndU (fun i => (orbU i).f) 19 vU)
  refine reg_part.groundEnergy_lt (admits_part tr ((allowed_part _).2 fun i j _ x => wf_perm _ _ _)) ?_
  --> ⊢ particles.energy (wf ndU (fun i => (orbU i).f) 19 vU) < EUP * ∫ (x : Config 19), wf ndU (fun i => (orbU i).f) 19 vU x ^ 2
  have E := energy_os on w_uN meanU.w ENUC vU
  --> E : (sys 19 uN kerU ENUC).energy (wf ndU (fun i => (orbU i).f) 19 vU) = ((19 * SS ndU 18 fun m => ((bT + bW uN) (lin ndU (fun i => vU (i ::ₘ m)) orbU)) (lin ndU (fun i => vU (i ::ₘ m)) orbU)) + 171 * SS ndU 17 fun m => ((rW kerU) (two ndU (fun i j => vU (i ::ₘ j ::ₘ m)) orbU)) (two ndU (fun i j => vU (i ::ₘ j ::ₘ m)) orbU)) + ENUC * SS ndU 19 fun m => vU m ^ 2
  rw [energy_part, norm_wf on]
  --> ⊢ (sys 19 uN (fun x => ‖x‖⁻¹) ENUC).energy … < EUP * SS ndU 19 fun m => vU m ^ 2
  erw [E]
  --> ⊢ (((19 * SS ndU 18 fun m => ((bT + bW uN) (lin ndU (fun i => vU (i ::ₘ m)) orbU)) (lin ndU (fun i => vU (i ::ₘ m)) orbU)) + 171 * SS ndU 17 fun m => ((rW kerU) (two ndU (fun i j => vU (i ::ₘ j ::ₘ m)) orbU)) (two ndU (fun i j => vU (i ::ₘ j ::ₘ m)) orbU)) + ENUC * SS ndU 19 fun m => vU m ^ 2) < EUP * SS ndU 19 fun m => vU m ^ 2
  have neg : SS ndU 17 (fun m => QU fun i j => vU (i ::ₘ j ::ₘ m)) < 0 := by
    simp only [QU_le h]
    --> ⊢ (SS ndU 17 fun m => ∑ J ∈ range N17, uQ J * indc ndU (C17 J) m) < 0
    rw [SS_sum]
    --> ⊢ (∑ a ∈ range N17, SS ndU 17 fun m => uQ a * indc ndU (C17 a) m) < 0
    refine lt_of_eq_of_lt ?_ (mul_neg_of_pos_of_neg (Nat.cast_pos.2 (Nat.factorial_pos 17)) h.2.2.1)
    --> ⊢ … = ↑(Nat.factorial 17) * ∑ J ∈ range N17, uQ J / ∏ a ∈ range ndU, ↑(C17 J a).factorial
    rw [mul_sum]
    --> ⊢ … = ∑ i ∈ range N17, ↑(Nat.factorial 17) * (uQ i / ∏ a ∈ range ndU, ↑(C17 i a).factorial)
    refine sum_congr rfl fun J hJ => ?_
    --> J : ℕ;  hJ : J ∈ range N17
    --> ⊢ (SS ndU 17 fun m => uQ J * indc ndU (C17 J) m) = ↑(Nat.factorial 17) * (uQ J / ∏ a ∈ range ndU, ↑(C17 J a).factorial)
    rw [SS_mul, ← multinom ndU 17 (C17 J) (h.1 J (mem_range.1 hJ)).2]
    --> ⊢ uQ J * SS ndU 17 (indc ndU (C17 J)) = (SS ndU 17 (indc ndU (C17 J)) * …) * (uQ J / ∏ a ∈ range ndU, ↑(C17 J a).factorial)
    have : 0 < ∏ a ∈ range ndU, ((C17 J a).factorial : ℝ) := by positivity
    field_simp
  have q : ∀ X, QU X = 171 * rW kerU (two ndU X orbU) (two ndU X orbU) +
      19 * ∑ j ∈ range ndU, (bT + bW uN) (lin ndU (fun i => X i j) orbU) (lin ndU (fun i => X i j) orbU) +
      (ENUC - EUP) * ∑ j ∈ range ndU, ∑ i ∈ range ndU, X i j ^ 2 := fun X => by
    --> X : ℕ → ℕ → ℝ
    --> ⊢ QU X = 171 * ((rW kerU) (two ndU X orbU)) (two ndU X orbU) + 19 * ∑ j ∈ range ndU, ((bT + bW uN) (lin ndU (fun i => X i j) orbU)) (lin ndU (fun i => X i j) orbU) + (ENUC - EUP) * ∑ j ∈ range ndU, ∑ i ∈ range ndU, X i j ^ 2
    have a : ∀ i j, ∑ k ∈ range ndU, ∑ l ∈ range ndU, X k l * eriU k i l j = rW kerU (two ndU X orbU) (tn (orbU i) (orbU j)) := fun i j => by
      --> i j : ℕ
      --> ⊢ ∑ k ∈ range ndU, ∑ l ∈ range ndU, X k l * eriU k i l j = ((rW kerU) (two ndU X orbU)) ((tn (orbU i)) (orbU j))
      simp only [eriU_eq]; /-> ⊢ ∑ x ∈ range ndU, ∑ x_1 ∈ range ndU, X x x_1 * ((rW kerU) ((tn (orbU x)) (orbU x_1))) ((tn (orbU i)) (orbU j)) = … -/ exact (two_eq ((rW kerU).flip _) _ _ _).symm
    have b : ∀ i j, ∑ k ∈ range ndU, X k j * uH k i = (bT + bW uN) (lin ndU (fun i => X i j) orbU) (orbU i) := fun i j => by
      --> i j : ℕ  ⊢ ∑ k ∈ range ndU, X k j * uH k i = ((bT + bW uN) (lin ndU (fun i => X i j) orbU)) (orbU i)
      rw [linL]; /-> ⊢ ∑ k ∈ range ndU, X k j * uH k i = ∑ i_1 ∈ range ndU, X i_1 j * ((bT + bW uN) (orbU i_1)) (orbU i) -/ simp only [uH_eq]
    rw [two_eq, sum_comm]
    --> ⊢ QU X = 171 * ∑ y ∈ range ndU, ∑ x ∈ range ndU, X x y * ((rW kerU) (two ndU X orbU)) ((tn (orbU x)) (orbU y)) + … + …
    simp only [QU, a, b]
    --> ⊢ ∑ x ∈ range ndU, ∑ x_1 ∈ range ndU, X x_1 x * (171 * ((rW kerU) (two ndU X orbU)) ((tn (orbU x_1)) (orbU x)) + 19 * ((bT + bW uN) (lin ndU (fun i => X i x) orbU)) (orbU x_1) + (ENUC - EUP) * X x_1 x) = …
    simp only [linR, mul_sum, ← sum_add_distrib]
    --> ⊢ … = ∑ x ∈ range ndU, ∑ x_1 ∈ range ndU, (171 * (X x_1 x * ((rW kerU) (two ndU X orbU)) ((tn (orbU x_1)) (orbU x))) + 19 * (X x_1 x * ((bT + bW uN) (lin ndU (fun i => X i x) orbU)) (orbU x_1)) + (ENUC - EUP) * X x_1 x ^ 2)
    exact sum_congr rfl fun _ _ => sum_congr rfl fun _ _ => by ring
  simp only [q] at neg
  --> neg : (SS ndU 17 fun m => 171 * ((rW kerU) (two ndU (fun i j => vU (i ::ₘ j ::ₘ m)) orbU)) (two ndU (fun i j => vU (i ::ₘ j ::ₘ m)) orbU) + 19 * ∑ j ∈ range ndU, ((bT + bW uN) (lin ndU (fun i => vU (i ::ₘ j ::ₘ m)) orbU)) (lin ndU (fun i => vU (i ::ₘ j ::ₘ m)) orbU) + (ENUC - EUP) * ∑ j ∈ range ndU, ∑ i ∈ range ndU, vU (i ::ₘ j ::ₘ m) ^ 2) < 0
  rw [SS_add, SS_add, SS_mul, SS_mul, SS_mul] at neg
  --> neg : (((171 * SS ndU 17 fun m => …) + 19 * SS ndU 17 fun m => …) + (ENUC - EUP) * SS ndU 17 fun m => …) < 0
  rw [SS_succ (N := 18), SS_succ (N := 17), SS_succ (N := 17)]
  --> ⊢ (((19 * SS ndU 17 fun m => ∑ i ∈ range ndU, ((bT + bW uN) (lin ndU (fun i_1 => vU (i_1 ::ₘ i ::ₘ m)) orbU)) (lin ndU (fun i_1 => vU (i_1 ::ₘ i ::ₘ m)) orbU)) + …) + ENUC * SS ndU 17 fun m => ∑ i ∈ range ndU, ∑ i_1 ∈ range ndU, vU (i_1 ::ₘ i ::ₘ m) ^ 2) < EUP * SS ndU 17 fun m => ∑ i ∈ range ndU, ∑ i_1 ∈ range ndU, vU (i_1 ::ₘ i ::ₘ m) ^ 2
  linarith

end BB
end
end

-- Module Main
def Main.Facts : Prop :=
  ((Numerics.«EUP») ≤ (-(155.43211 : ℝ))) ∧
  ((-(157.28250 : ℝ)) ≤ (((Numerics.«ECON») - (14.25 : ℝ)) - (Numerics.«zc»))) ∧
  True
theorem Facts.BTrL (h : _root_.Facts) : BTrL.Facts :=
  ⟨h.1, trivial⟩
theorem Facts.BOns (h : _root_.Facts) : BOns.Facts :=
  ⟨h.2.1, h.2.2.1, h.2.2.2.1, h.2.2.2.2.1, trivial⟩
theorem Facts.BOne (h : _root_.Facts) : BOne.Facts :=
  ⟨h.2.2.2.2.2.1, trivial⟩
theorem Facts.BCloud (h : _root_.Facts) : BCloud.Facts :=
  ⟨h.2.2.2.2.2.2.1, h.2.2.2.2.2.2.2.1, h.2.2.2.2.2.2.2.2.1, h.2.2.2.2.2.2.2.2.2.1, h.2.2.2.2.2.2.2.2.2.2.1, h.2.2.2.2.2.2.2.2.2.2.2.1, trivial⟩
theorem Facts.BRes (h : _root_.Facts) : BRes.Facts :=
  ⟨h.2.2.2.2.2.2.2.2.2.2.2.2.1, h.2.2.2.2.2.2.2.2.2.2.2.2.2.1, h.2.2.2.2.2.2.2.2.2.2.2.2.2.2.1, h.2.2.2.2.2.2.2.2.2.2.2.2.2.2.2.1, trivial⟩
theorem Facts.BLab (h : _root_.Facts) : BLab.Facts :=
  ⟨h.2.2.2.2.2.2.2.2.2.2.2.2.2.2.2.2.1, h.2.2.2.2.2.2.2.2.2.2.2.2.2.2.2.2.2.1, h.2.2.2.2.2.2.2.2.2.2.2.2.2.2.2.2.2.2.1, trivial⟩
theorem Facts.BTwo (h : _root_.Facts) : BTwo.Facts :=
  ⟨h.2.2.2.2.2.2.2.2.2.2.2.2.2.2.2.2.2.2.2.1, h.2.2.2.2.2.2.2.2.2.2.2.2.2.2.2.2.2.2.2.2.1, trivial⟩
theorem Facts.BFin (h : _root_.Facts) : BFin.Facts := …  -- left out, as it's much like another proof
theorem Facts.BTrU (h : _root_.Facts) : BTrU.Facts :=
  ⟨h.2.2.2.2.2.2.2.2.2.2.2.2.2.2.2.2.2.2.2.2.2.2.2.2.2.1, trivial⟩
theorem Facts.BUp (h : _root_.Facts) : BUp.Facts := …  -- left out, as it's much like another proof
theorem Facts.Main (h : _root_.Facts) : Main.Facts := …  -- left out, as it's much like another proof
section
theorem main : Facts → Claim (-157.28250) ∧ ¬Claim (-155.43211) := by
  intro h
  --> h : Facts
  have l := BB.lower_bound h.BTrL h.BOne h.BCloud h.BRes h.BLab h.BTwo h.BOns h.BFin
  --> l : Numerics.ECON - 14.25 - Numerics.zc ≤ quantity
  have u := BB.upper_bound h.BTrU h.BUp
  --> u : quantity < Numerics.EUP
  have a := h.Main.1
  --> a : Numerics.EUP ≤ -155.43211
  have b := h.Main.2.1
  --> b : -157.28250 ≤ Numerics.ECON - 14.25 - Numerics.zc
  unfold Claim
  --> ⊢ -157.28250 ≤ quantity ∧ ¬-155.43211 ≤ quantity
  constructor
  --> ⊢ -157.28250 ≤ quantity
  · linarith
  --> ⊢ ¬-155.43211 ≤ quantity
  · intro c; /-> c : -155.43211 ≤ quantity  ⊢ False -/ linarith
end
```
